# The charged Bose gas: a lower bound proved in Lean

## Problem

I want a rigorous lower bound on the ground-state energy per particle of the charged Bose gas, a model of a superconductor with tightly bound pairs. The bosons have unit mass and charge, are nonrelativistic and repel as 1/r, and a rigid, uniform background of the opposite charge makes the system neutral. The energy includes the background's own. There is one boson for each cube of side 3.224 bohr, so the Wigner–Seitz radius is 2 bohr. The n³ bosons move in all of space, and the background fills n × n × n such cubes, in the limit of large n. The known value, from my own diffusion Monte Carlo calculation, is -0.226 hartree.

## Result

The exact value is at least -0.22974124. That is below the reference value by 1.7% of that value's size.

## The claim in Lean 4

```lean
import Mathlib

open MeasureTheory

abbrev Space := EuclideanSpace ℝ (Fin 3)

/-- The side of a cube that has one boson and a unit of the background's charge. -/
noncomputable def side : ℝ := 3.224

/-- `ψ` is a normalised state of `N` bosons. -/
def IsState (N : ℕ) (ψ : (Fin N → Space) → ℝ) : Prop :=
  ContDiff ℝ (⊤ : ℕ∞) ψ ∧ HasCompactSupport ψ ∧
    (∀ i j : Fin N, ∀ x, ψ (x ∘ Equiv.swap i j) = ψ x) ∧ ∫ x, ψ x ^ 2 = 1

noncomputable def kinetic {N : ℕ} (ψ : (Fin N → Space) → ℝ) : ℝ :=
  1 / 2 * ∫ x, ∑ i, ∑ k, fderiv ℝ ψ x (Pi.single i (EuclideanSpace.single k 1)) ^ 2

/-- The mean energy of `ψ`, if particles at `x` have the potential energy `V x`. -/
noncomputable def energy {N : ℕ} (V ψ : (Fin N → Space) → ℝ) : ℝ :=
  kinetic ψ + ∫ x, V x * ψ x ^ 2

/-- The region that the background fills, with `n` small cubes along each edge. -/
def cube (n : ℕ) : Set Space := {r | ∀ k, r k ∈ Set.Icc 0 (n * side)}

/-- The electric potential of the background at `r`. -/
noncomputable def background (n : ℕ) (r : Space) : ℝ :=
  (∫ s in cube n, 1 / ‖r - s‖) / side ^ 3

/-- The Coulomb energy of bosons at `x` and of the background. -/
noncomputable def coulomb {N : ℕ} (n : ℕ) (x : Fin N → Space) : ℝ :=
  (∑ i, ∑ j ∈ Finset.Iio i, 1 / ‖x i - x j‖) - (∑ i, background n (x i)) +
    (∫ r in cube n, background n r) / (2 * side ^ 3)

/-- At every large enough size, every state's energy per particle is at least `bound`. -/
def Claim (bound : ℝ) : Prop :=
  ∀ᶠ n : ℕ in Filter.atTop, ∀ ψ, IsState (n ^ 3) ψ →
    n ^ 3 * bound ≤ energy (coulomb n) ψ
```

## Numerical facts

These assertions were checked in ball arithmetic. The proof assumes them, as the proposition `Facts` about exact real numbers, with their definitions in the namespace `Numerics`. A body of `...` stands for an array in the certificate.

```python
# The first part only unpacks the certificate.  The proof uses nothing about how it does so.
bits = 12000
@table(400)
def my_limb(i: Nat) -> Real:
    return real(2) ** (32 * i)
def m_() -> Nat: ...
m = m_()
def n_() -> Nat: ...
n = n_()
def nL_() -> Nat: ...
nL = nL_()
def dA_() -> Nat: ...
dA = dA_()
def hel(i0: Nat) -> Nat: ...
def cnt(i0: Nat) -> Nat: ...
def he(i0: Nat, i1: Nat, i2: Nat) -> Nat: ...
def src(i0: Nat, i1: Nat) -> Nat: ...
def kap_(i0: Nat) -> Real: ...
def kap_s() -> Real: ...
kap = kap_s() * sum(kap_(l) * my_limb(l) for l in range(1)) * (1 / 2) ** 2
def lam_(i0: Nat) -> Real: ...
def lam_s() -> Real: ...
lam = lam_s() * sum(lam_(l) * my_limb(l) for l in range(1)) * (1 / 2) ** 1
def mu_(i0: Nat) -> Real: ...
def mu_s() -> Real: ...
mu = mu_s() * sum(mu_(l) * my_limb(l) for l in range(1)) * (1 / 2) ** 52
def hc_(i0: Nat, i1: Nat, i2: Nat) -> Real: ...
def hc_s(i0: Nat, i1: Nat) -> Real: ...
@table(30, 2)
def hc(i0: Nat, i1: Nat) -> Real:
    return hc_s(i0, i1) * sum(hc_(i0, i1, l) * my_limb(l) for l in range(1)) * (1 / 2) ** 0
def rad_(i0: Nat, i1: Nat, i2: Nat) -> Real: ...
def rad_s(i0: Nat, i1: Nat) -> Real: ...
@table(30, 4)
def rad(i0: Nat, i1: Nat) -> Real:
    return rad_s(i0, i1) * sum(rad_(i0, i1, l) * my_limb(l) for l in range(1)) * (1 / 2) ** 0
def dc_(i0: Nat, i1: Nat, i2: Nat, i3: Nat) -> Real: ...
def dc_s(i0: Nat, i1: Nat, i2: Nat) -> Real: ...
@table(30, 7, 7)
def dc(i0: Nat, i1: Nat, i2: Nat) -> Real:
    return dc_s(i0, i1, i2) * sum(dc_(i0, i1, i2, l) * my_limb(l) for l in range(1)) * (1 / 2) ** 0
def nI_() -> Nat: ...
nI = nI_()
def nS_() -> Nat: ...
nS = nS_()
def ns(i0: Nat) -> Nat: ...
def pidx(i0: Nat, i1: Nat) -> Nat: ...
def pe(i0: Nat, i1: Nat) -> Nat: ...
def my_sq(i0: Nat, i1: Nat, i2: Nat) -> Nat: ...
def my_unit(i0: Nat, i1: Nat) -> Nat: ...
def my_first(i0: Nat) -> Nat: ...
def my_which(i0: Nat) -> Nat: ...
def my_factor(i0: Nat) -> Real: ...
def laguerre_(i0: Nat, i1: Nat, i2: Nat) -> Real: ...
def laguerre_s(i0: Nat, i1: Nat) -> Real: ...
@table(89, 9)
def laguerre(i0: Nat, i1: Nat) -> Real:
    return laguerre_s(i0, i1) * sum(laguerre_(i0, i1, l) * my_limb(l) for l in range(2)) * (1 / 2) ** 0
def clebsch_(i0: Nat, i1: Nat) -> Real: ...
def clebsch_s(i0: Nat) -> Real: ...
@table(12559)
def clebsch(i0: Nat) -> Real:
    return clebsch_s(i0) * sum(clebsch_(i0, l) * my_limb(l) for l in range(1)) * (1 / 2) ** 0
def radialpart(u: Nat, s: Nat, e: Nat) -> Real:
    return sum(my_factor(my_unit(u, 0) + s * my_unit(u, 1) + j) * laguerre(my_unit(u, 3) + j, e) for j in range(my_unit(u, 1))) if s < my_unit(u, 2) else 0
def Ac(h: Nat, s: Nat, i: Nat, e: Nat) -> Real:
    p = my_sq(h, s, 0) * nI + i
    return sum(clebsch(my_first(p) + q) * radialpart(my_which(my_first(p) + q), my_sq(h, s, 1), e) for q in range(my_first(p + 1) - my_first(p)))
def nG_() -> Nat: ...
nG = nG_()
def nB_() -> Nat: ...
nB = nB_()
def nU_() -> Nat: ...
nU = nU_()
def dB_() -> Nat: ...
dB = dB_()
def dG_() -> Nat: ...
dG = dG_()
def ge(i0: Nat, i1: Nat) -> Nat: ...
def sz(i0: Nat) -> Nat: ...
def my_start(i0: Nat) -> Nat: ...
def my_place(i0: Nat, i1: Nat) -> Nat: ...
def my_op(i0: Nat, i1: Nat) -> Nat: ...
def eidx(i0: Nat, i1: Nat, i2: Nat, i3: Nat) -> Nat: ...
def my_rep(i0: Nat, i1: Nat) -> Nat: ...
def esign(i0: Nat, i1: Nat, i2: Nat, i3: Nat) -> Real: ...
def c0_(i0: Nat) -> Real: ...
def c0_s() -> Real: ...
c0 = c0_s() * sum(c0_(l) * my_limb(l) for l in range(8)) * (1 / 2) ** 96
def scale_(i0: Nat) -> Real: ...
def scale_s() -> Real: ...
my_scale = scale_s() * sum(scale_(l) * my_limb(l) for l in range(5)) * (1 / 2) ** 0
def packed_(i0: Nat, i1: Nat) -> Real: ...
def packed_s(i0: Nat) -> Real: ...
@table(137452)
def my_packed(i0: Nat) -> Real:
    return packed_s(i0) * sum(packed_(i0, l) * my_limb(l) for l in range(17)) * (1 / 2) ** 372
def Mr_(i0: Nat, i1: Nat, i2: Nat) -> Real: ...
def Mr_s(i0: Nat, i1: Nat) -> Real: ...
@table(16648, 17)
def Mr(i0: Nat, i1: Nat) -> Real:
    return Mr_s(i0, i1) * sum(Mr_(i0, i1, l) * my_limb(l) for l in range(6)) * (1 / 2) ** 0
def Vi_(i0: Nat, i1: Nat, i2: Nat) -> Real: ...
def Vi_s(i0: Nat, i1: Nat) -> Real: ...
@table(13, 13)
def Vi(i0: Nat, i1: Nat) -> Real:
    return Vi_s(i0, i1) * sum(Vi_(i0, i1, l) * my_limb(l) for l in range(3)) * (1 / 2) ** 0
def Vd_(i0: Nat) -> Real: ...
def Vd_s() -> Real: ...
Vd = Vd_s() * sum(Vd_(l) * my_limb(l) for l in range(3)) * (1 / 2) ** 0
def Ms_(i0: Nat) -> Real: ...
def Ms_s() -> Real: ...
Ms = Ms_s() * sum(Ms_(l) * my_limb(l) for l in range(5)) * (1 / 2) ** 176
def tr_i(i0: Nat, i1: Nat) -> Nat: ...
def tr_r_(i0: Nat, i1: Nat, i2: Nat) -> Real: ...
def tr_r_s(i0: Nat, i1: Nat) -> Real: ...
@table(379, 23)
def tr_r(i0: Nat, i1: Nat) -> Real:
    return tr_r_s(i0, i1) * sum(tr_r_(i0, i1, l) * my_limb(l) for l in range(4)) * (1 / 2) ** 94
def tr(i0: Nat, i1: Nat, e: Nat) -> Real:
    return tr_r(tr_i(i0, i1), e)
def go_i(i0: Nat, i1: Nat) -> Nat: ...
def go_r_(i0: Nat, i1: Nat, i2: Nat) -> Real: ...
def go_r_s(i0: Nat, i1: Nat) -> Real: ...
@table(320, 7)
def go_r(i0: Nat, i1: Nat) -> Real:
    return go_r_s(i0, i1) * sum(go_r_(i0, i1, l) * my_limb(l) for l in range(2)) * (1 / 2) ** 9
def my_go(i0: Nat, i1: Nat, e: Nat) -> Real:
    return go_r(go_i(i0, i1), e)
def Tc_i(i0: Nat, i1: Nat, i2: Nat) -> Nat: ...
def Tc_r_(i0: Nat, i1: Nat, i2: Nat) -> Real: ...
def Tc_r_s(i0: Nat, i1: Nat) -> Real: ...
@table(2929, 7)
def Tc_r(i0: Nat, i1: Nat) -> Real:
    return Tc_r_s(i0, i1) * sum(Tc_r_(i0, i1, l) * my_limb(l) for l in range(1)) * (1 / 2) ** 6
def Tc(i0: Nat, i1: Nat, i2: Nat, e: Nat) -> Real:
    return Tc_r(Tc_i(i0, i1, i2), e)
def Zc_i(i0: Nat, i1: Nat) -> Nat: ...
def Zc_r_(i0: Nat, i1: Nat, i2: Nat) -> Real: ...
def Zc_r_s(i0: Nat, i1: Nat) -> Real: ...
@table(1229, 57)
def Zc_r(i0: Nat, i1: Nat) -> Real:
    return Zc_r_s(i0, i1) * sum(Zc_r_(i0, i1, l) * my_limb(l) for l in range(16)) * (1 / 2) ** 307
def Zc(i0: Nat, i1: Nat, e: Nat) -> Real:
    return Zc_r(Zc_i(i0, i1), e)
def Dc_i(i0: Nat, i1: Nat) -> Nat: ...
def Dc_r_(i0: Nat, i1: Nat, i2: Nat) -> Real: ...
def Dc_r_s(i0: Nat, i1: Nat) -> Real: ...
@table(92, 81)
def Dc_r(i0: Nat, i1: Nat) -> Real:
    return Dc_r_s(i0, i1) * sum(Dc_r_(i0, i1, l) * my_limb(l) for l in range(16)) * (1 / 2) ** 297
def Dc(i0: Nat, i1: Nat, e: Nat) -> Real:
    return Dc_r(Dc_i(i0, i1), e)
@table(4 * m + 1, nS)
def pw(h: Nat, s: Nat) -> Real:
    return my_scale * my_sq(h, s, 2)
def gram(i: Nat, u: Nat, v: Nat) -> Real:
    a = max(my_place(i, u), my_place(i, v))
    return my_packed(my_start(i) + a * (a + 1) // 2 + min(my_place(i, u), my_place(i, v)))
def gm(i: Nat, u: Nat, g: Nat, e: Nat) -> Real:
    return my_go(my_op(i, u), g, e)
@table(n + 1, nL, nL, nL, nL)
def Mc(j: Nat, a: Nat, c: Nat, b: Nat, d: Nat) -> Real:
    return esign(a, c, b, d) * Ms * Mr(eidx(a, c, b, d), j)
@table(nL, 2 * m + 1, 4 * m + 1)
def dw(i: Nat, s: Nat, t: Nat) -> Real:
    return sum(dc(i, s, e) * real(t) ** e for e in range(2 * m + 1))
def my_mean(j: Nat, t: Nat, a: Nat, c: Nat, b: Nat, d: Nat) -> Real:
    return sum(dw(a, s, t) * sum(dw(c, u, t) * sum(dw(b, v, t) * sum(dw(d, x, t) * Mc(j, src(a, s), src(c, u), src(b, v), src(d, x)) for x in range(cnt(d))) for v in range(cnt(b))) for u in range(cnt(c))) for s in range(cnt(a)))
@table(16648, n + 1, 4 * m + 1)
def my_means(q: Nat, j: Nat, t: Nat) -> Real:
    return my_mean(j, t, my_rep(q, 0), my_rep(q, 1), my_rep(q, 2), my_rep(q, 3))
@table(16648, n + 1, 4 * m + 1)
def Nr(q: Nat, j: Nat, e: Nat) -> Real:
    return sum(Vi(e, t) * my_means(q, j, t) for t in range(4 * m + 1)) / Vd
def Nc(a: Nat, c: Nat, b: Nat, d: Nat, j: Nat, e: Nat) -> Real:
    return esign(a, c, b, d) * Nr(eidx(a, c, b, d), j, e)
def cp_i(i0: Nat, i1: Nat) -> Nat: ...
def cp_r_(i0: Nat, i1: Nat, i2: Nat) -> Real: ...
def cp_r_s(i0: Nat, i1: Nat) -> Real: ...
@table(109, 13)
def cp_r(i0: Nat, i1: Nat) -> Real:
    return cp_r_s(i0, i1) * sum(cp_r_(i0, i1, l) * my_limb(l) for l in range(81)) * (1 / 2) ** 590
def cp(i0: Nat, i1: Nat, e: Nat) -> Real:
    return cp_r(cp_i(i0, i1), e)
def cn_i(i0: Nat, i1: Nat) -> Nat: ...
def cn_r_(i0: Nat, i1: Nat, i2: Nat) -> Real: ...
def cn_r_s(i0: Nat, i1: Nat) -> Real: ...
@table(82, 13)
def cn_r(i0: Nat, i1: Nat) -> Real:
    return cn_r_s(i0, i1) * sum(cn_r_(i0, i1, l) * my_limb(l) for l in range(72)) * (1 / 2) ** 287
def cn(i0: Nat, i1: Nat, e: Nat) -> Real:
    return cn_r(cn_i(i0, i1), e)
def cr_i(i0: Nat) -> Nat: ...
def cr_r_(i0: Nat, i1: Nat, i2: Nat) -> Real: ...
def cr_r_s(i0: Nat, i1: Nat) -> Real: ...
@table(18, 13)
def cr_r(i0: Nat, i1: Nat) -> Real:
    return cr_r_s(i0, i1) * sum(cr_r_(i0, i1, l) * my_limb(l) for l in range(67)) * (1 / 2) ** 160
def cr(i0: Nat, e: Nat) -> Real:
    return cr_r(cr_i(i0), e)
def cq_i(i0: Nat, i1: Nat) -> Nat: ...
def cq_r_(i0: Nat, i1: Nat, i2: Nat) -> Real: ...
def cq_r_s(i0: Nat, i1: Nat) -> Real: ...
@table(16, 13)
def cq_r(i0: Nat, i1: Nat) -> Real:
    return cq_r_s(i0, i1) * sum(cq_r_(i0, i1, l) * my_limb(l) for l in range(77)) * (1 / 2) ** 478
def cq(i0: Nat, i1: Nat, e: Nat) -> Real:
    return cq_r(cq_i(i0, i1), e)
def rz_(i0: Nat, i1: Nat, i2: Nat) -> Real: ...
def rz_s(i0: Nat, i1: Nat) -> Real: ...
@table(5, 6)
def rz(i0: Nat, i1: Nat) -> Real:
    return rz_s(i0, i1) * sum(rz_(i0, i1, l) * my_limb(l) for l in range(1)) * (1 / 2) ** 9
def ct_(i0: Nat, i1: Nat) -> Real: ...
def ct_s(i0: Nat) -> Real: ...
@table(13)
def ct(i0: Nat) -> Real:
    return ct_s(i0) * sum(ct_(i0, l) * my_limb(l) for l in range(77)) * (1 / 2) ** 486
def c1_(i0: Nat) -> Real: ...
def c1_s() -> Real: ...
c1 = c1_s() * sum(c1_(l) * my_limb(l) for l in range(57)) * (1 / 2) ** 0
def kp_(i0: Nat, i1: Nat, i2: Nat) -> Real: ...
def kp_s(i0: Nat, i1: Nat) -> Real: ...
@table(18, 18)
def kp(i0: Nat, i1: Nat) -> Real:
    return kp_s(i0, i1) * sum(kp_(i0, i1, l) * my_limb(l) for l in range(8)) * (1 / 2) ** 168
def xp_(i0: Nat, i1: Nat, i2: Nat) -> Real: ...
def xp_s(i0: Nat, i1: Nat) -> Real: ...
@table(6, 7)
def xp(i0: Nat, i1: Nat) -> Real:
    return xp_s(i0, i1) * sum(xp_(i0, i1, l) * my_limb(l) for l in range(1)) * (1 / 2) ** 0
def rp_(i0: Nat, i1: Nat, i2: Nat, i3: Nat) -> Real: ...
def rp_s(i0: Nat, i1: Nat, i2: Nat) -> Real: ...
@table(18, 6, 29)
def rp(i0: Nat, i1: Nat, i2: Nat) -> Real:
    return rp_s(i0, i1, i2) * sum(rp_(i0, i1, i2, l) * my_limb(l) for l in range(26)) * (1 / 2) ** 708
def nM_() -> Nat: ...
nM = nM_()
def dQ_() -> Nat: ...
dQ = dQ_()
def off_(i0: Nat, i1: Nat, i2: Nat) -> Real: ...
def off_s(i0: Nat, i1: Nat) -> Real: ...
@table(74, 261)
def off(i0: Nat, i1: Nat) -> Real:
    return off_s(i0, i1) * sum(off_(i0, i1, l) * my_limb(l) for l in range(60)) * (1 / 2) ** 0
def mid_(i0: Nat, i1: Nat) -> Real: ...
def mid_s(i0: Nat) -> Real: ...
@table(2)
def mid(i0: Nat) -> Real:
    return mid_s(i0) * sum(mid_(i0, l) * my_limb(l) for l in range(1)) * (1 / 2) ** 8
def wid_(i0: Nat, i1: Nat) -> Real: ...
def wid_s(i0: Nat) -> Real: ...
@table(2)
def wid(i0: Nat) -> Real:
    return wid_s(i0) * sum(wid_(i0, l) * my_limb(l) for l in range(1)) * (1 / 2) ** 8
def c2_(i0: Nat) -> Real: ...
def c2_s() -> Real: ...
c2 = c2_s() * sum(c2_(l) * my_limb(l) for l in range(2)) * (1 / 2) ** 0
def am_(i0: Nat, i1: Nat, i2: Nat) -> Real: ...
def am_s(i0: Nat, i1: Nat) -> Real: ...
@table(2, 113)
def am(i0: Nat, i1: Nat) -> Real:
    return am_s(i0, i1) * sum(am_(i0, i1, l) * my_limb(l) for l in range(48)) * (1 / 2) ** 1300
def em_(i0: Nat, i1: Nat, i2: Nat) -> Real: ...
def em_s(i0: Nat, i1: Nat) -> Real: ...
@table(2, 114)
def em(i0: Nat, i1: Nat) -> Real:
    return em_s(i0, i1) * sum(em_(i0, i1, l) * my_limb(l) for l in range(39)) * (1 / 2) ** 1004
def e1_(i0: Nat) -> Real: ...
def e1_s() -> Real: ...
e1 = e1_s() * sum(e1_(l) * my_limb(l) for l in range(72)) * (1 / 2) ** 245
def qc_(i0: Nat, i1: Nat, i2: Nat) -> Real: ...
def qc_s(i0: Nat, i1: Nat) -> Real: ...
@table(2, 134)
def qc(i0: Nat, i1: Nat) -> Real:
    return qc_s(i0, i1) * sum(qc_(i0, i1, l) * my_limb(l) for l in range(40)) * (1 / 2) ** 0
def rest_(i0: Nat, i1: Nat) -> Real: ...
def rest_s(i0: Nat) -> Real: ...
@table(268)
def rest(i0: Nat) -> Real:
    return rest_s(i0) * sum(rest_(i0, l) * my_limb(l) for l in range(181)) * (1 / 2) ** 3486
edge = real(3.224)
claimed = -0.22974124

# Everything except the last assertion, the matrices' positivity and the moments of part 6 is exact arithmetic.
# A polynomial identity is asserted at more integer points than its degree.  (a, b, z) is i (px + i py, px - i py, pz),
# k is i times the momentum transfer, and X is minus the square of a momentum.
assert 0 < m and 0 < mu and mu < kap and 0 < lam and 0 < c0 and 0 < c1 and n <= 2 * dA + 1  #: pos

# 1. The fields, and their rotation about the y axis by the angle 2 arctan(t).
def leg(i: Nat, a: Real, b: Real, z: Real, o: Real, X: Real) -> Real:
    return sum(rad(i, e) * X ** e for e in range(m + 1)) * sum(hc(i, s) * (a ** he(i, s, 0) * b ** he(i, s, 1) * z ** he(i, s, 2) * o ** he(i, s, 3)) for s in range(2))
assert all(he(i, s, 0) + he(i, s, 1) + he(i, s, 2) + he(i, s, 3) == m and he(i, s, 0) + m == hel(i) + he(i, s, 1) and all(rad(i, e) == 0 or e <= he(i, s, 3) for e in range(m + 1)) for i in range(nL) for s in range(2))  #: leg
@table(nL, 2 * m + 1, 8 * m + 1)
def dv(i: Nat, s: Nat, t: Nat) -> Real:
    return sum(dc(i, s, e) * real(t) ** e for e in range(2 * m + 1))
assert all(src(i, s) < nL for i in range(nL) for s in range(cnt(i)))  #: src
def turned(i: Nat, a: Real, b: Real, z: Real, t: Real, X: Real) -> Real:
    return leg(i, a - t ** 2 * b - 2 * t * z, b - t ** 2 * a - 2 * t * z, t * (a + b) + (1 - t ** 2) * z, 1 + t ** 2, X)
assert all(turned(i, a, b, z, t, X) == sum(dv(j, s, t) * leg(j, a, b, z, 1, X) if src(j, s) == i else 0 for j in range(nL) for s in range(cnt(j)))
           for i in range(nL) for a in range(m + 1) for b in range(m + 1) for z in range(m + 1) for t in range(2 * m + 1) for X in range(m + 1))  #: turn

# 2. The matrix r exp(kap r) M(r) on the z axis is a sum of squares.
assert all(0 <= pw(h, s) for h in range(4 * m + 1) for s in range(ns(h)))  #: pw
def squares(r: Nat) -> Nat:
    @table(4 * m + 1, nI, nS)
    def A(h: Nat, i: Nat, s: Nat) -> Real:
        return sum(Ac(h, s, i, e) * real(r) ** e for e in range(dA + 1)) if s < ns(h) else 0
    @table(4 * m + 1, nI, nS)
    def B(h: Nat, i: Nat, s: Nat) -> Real:
        return pw(h, s) * real(r) ** (pe(h, s) % 2) * A(h, i, s)
    return 1 if all(sum(Mc(j, a, c, b, d) * real(r) ** j for j in range(n + 1)) ==
                    (sum(B(hel(a) + hel(c), pidx(a, c), s) * A(hel(a) + hel(c), pidx(b, d), s) for s in range(ns(hel(a) + hel(c)))) if hel(a) + hel(c) == hel(b) + hel(d) else 0)
                    for a in range(nL) for c in range(nL) for b in range(nL) for d in range(nL)) else 0
assert all(squares(r) == 1 for r in range(2 * dA + 1 + 1))  #: squares

# 3. The mean of that matrix over the azimuth is a polynomial in z and r.
def azimuth(j: Nat, t: Nat) -> Nat:
    @table(nL, nL, nL, nL)
    def A(a: Nat, c: Nat, b: Nat, d: Nat) -> Real:
        return sum(Mc(j, src(a, s), c, b, d) * dv(a, s, t) for s in range(cnt(a)))
    @table(nL, nL, nL, nL)
    def B(a: Nat, c: Nat, b: Nat, d: Nat) -> Real:
        return sum(A(a, src(c, s), b, d) * dv(c, s, t) for s in range(cnt(c)))
    def C(a: Nat, c: Nat, b: Nat, d: Nat) -> Real:
        return sum(B(a, c, src(b, s), d) * dv(b, s, t) for s in range(cnt(b)))
    @table(4 * m + 1)
    def P(e: Nat) -> Real:
        return (1 - real(t) ** 2) ** e * (1 + real(t) ** 2) ** (4 * m - e)
    return 1 if all(hel(a) + hel(c) != hel(b) + hel(d) or sum(C(a, c, b, src(d, s)) * dv(d, s, t) for s in range(cnt(d))) == sum(Nc(a, c, b, d, j, e) * P(e) for e in range(min(j, 4 * m) + 1))
                    for a in range(nL) for c in range(nL) for b in range(nL) for d in range(nL)) else 0
assert all(azimuth(j, t) == 1 for t in range(8 * m + 1) for j in range(n + 1))  #: azimuth

# 4. Z(k) is a sum of squares, and with the Fourier transform of M it adds up to the Yukawa potential.
def mono(i: Nat, a: Real, b: Real, z: Real, k: Real) -> Real:
    return a ** ge(i, 0) * b ** ge(i, 1) * z ** ge(i, 2) * (a * b + z ** 2 + k ** 2 / 4) ** ge(i, 3)
assert all(ge(i, 0) + ge(i, 1) + ge(i, 2) + ge(i, 3) <= 2 * m for i in range(nG))  #: mono
def Tv(i: Nat, j: Nat, g: Nat, k: Real) -> Real:
    return sum(Tc(i, j, g, e) * k ** e for e in range(2 * m + 1))
@table(6 * m + 1, nL, nL, nG)
def Tt(k: Nat, i: Nat, j: Nat, g: Nat) -> Real:
    return Tv(i, j, g, k)
def products(a: Real, b: Real, z: Real, k: Nat) -> Nat:
    @table(nG)
    def G(g: Nat) -> Real:
        return mono(g, a, b, z, k)
    @table(nL)
    def A(i: Nat) -> Real:
        return leg(i, -b, -a, -(z + k / 2), 1, a * b + (z + k / 2) ** 2)
    @table(nL)
    def B(i: Nat) -> Real:
        return leg(i, a, b, z - k / 2, 1, a * b + (z - k / 2) ** 2)
    return 1 if (((1 - (a * b + (z - k / 2) ** 2)) * (1 - (a * b + (z + k / 2) ** 2))) ** m == sum(Tt(k, 0, 0, g) * G(g) for g in range(nG))
                 and all(A(i) * B(j) == sum(Tt(k, i, j, g) * G(g) for g in range(nG)) for i in range(nL) for j in range(nL))) else 0
assert all(products(a, b, z, k) == 1 for k in range(6 * m + 1) for z in range(6 * m + 1) for b in range(4 * m + 1) for a in range(4 * m + 1))  #: products
assert all(psd(sz(i), lambda u, v: gram(i, u, v)) and all(gram(i, u, v) == gram(i, v, u) for u in range(sz(i)) for v in range(sz(i))) for i in range(nB))  #: gram
def Bv(i: Nat, u: Nat, g: Nat, k: Real) -> Real:
    return sum(tr(i, u, e) * k ** e for e in range(dB + 1)) * sum(gm(i, u, g, e) * k ** e for e in range(dG + 1))
dZ = 2 * (dB + dG)
assert n + 2 * m + 1 <= dB + dG  #: dZ
@table(dZ + 16 * m + 1, nG, nG)
def Zv(k: Nat, f: Nat, g: Nat) -> Real:
    return sum(Zc(f, g, e) * real(k) ** e for e in range(dZ + 1))
def grams(k: Nat) -> Nat:
    @table(nB, nG, nU)
    def A(i: Nat, g: Nat, u: Nat) -> Real:
        return Bv(i, u, g, -real(k)) if u < sz(i) else 0
    @table(nB, nG, nU)
    def B(i: Nat, g: Nat, u: Nat) -> Real:
        return Bv(i, u, g, k) if u < sz(i) else 0
    @table(nB, nG, nU)
    def C(i: Nat, g: Nat, u: Nat) -> Real:
        return sum(gram(i, u, v) * B(i, g, v) for v in range(sz(i))) if u < sz(i) else 0
    return 1 if all(Zv(k, f, g) == sum(A(i, f, u) * C(i, g, u) for i in range(nB) for u in range(sz(i))) for f in range(nG) for g in range(nG)) else 0
assert all(grams(k) == 1 for k in range(dZ + 1))  #: grams
def en(d: Nat, j: Nat, e: Nat, a: Real, k: Real) -> Real:
    return sum(choose(e, s) * choose(j - e, t) * (-1) ** (e - s) * factorial(s + t) * factorial(j - (s + t)) * (a + k) ** (d - (s + t)) * (a - k) ** (d - (j - (s + t))) for s in range(e + 1) for t in range(j - e + 1))
def matches(k: Nat) -> Nat:
    @table(n + 1, 4 * m + 1)
    def E(j: Nat, e: Nat) -> Real:
        return en(n, j, e, kap, k)
    @table(nL, nL, nL, nL)
    def W(a: Nat, b: Nat, c: Nat, d: Nat) -> Real:
        return sum(Nc(a, c, b, d, j, e) * E(j, e) for j in range(n + 1) for e in range(min(j, 4 * m) + 1)) if hel(a) + hel(c) == hel(b) + hel(d) else 0
    @table(nG, nL, nL)
    def A(f: Nat, c: Nat, d: Nat) -> Real:
        return Tv(d, c, f, -real(k))
    @table(nG, nL, nL)
    def B(g: Nat, a: Nat, b: Nat) -> Real:
        return Tv(a, b, g, k)
    @table(nG, nL, nL)
    def Y(f: Nat, a: Nat, b: Nat) -> Real:
        return sum(W(a, b, c, d) * A(f, c, d) for c in range(nL) for d in range(nL))
    @table(nG, nG)
    def S(f: Nat, g: Nat) -> Real:
        return (Zv(k, f, g) + (mu ** 2 - real(k) ** 2) * sum(Y(f, a, b) * B(g, a, b) for a in range(nL) for b in range(nL))
                - c0 * (kap ** 2 - real(k) ** 2) ** (n + 1) * (A(f, 0, 0) * B(g, 0, 0)))
    return 1 if all(S(f, g) + S(g, f) == 0 for f in range(nG) for g in range(nG)) else 0
assert all(matches(k) == 1 for k in range(dZ + 1))  #: match

# 5. The one-body term Z(k; p, p), in partial fractions whose integrals over k are known.
dD = dZ + 8 * m
dK = dD + 8 * m + 2 * n + 4
@table(dK + 1, 4 * m + 1, 4 * m + 1)
def Dv(k: Nat, i: Nat, j: Nat) -> Real:
    return sum(Dc(i, j, e) * real(k) ** e for e in range(dD + 1))
def diag(U: Real, z: Real, k: Nat) -> Real:
    return sum(Dv(k, i, j) * (U ** i * z ** j) for i in range(4 * m + 1) for j in range(4 * m - i + 1))
def diagonal(a: Real, b: Real, z: Real, k: Nat) -> Nat:
    @table(nG)
    def G(g: Nat) -> Real:
        return mono(g, a, b, z, k)
    return 1 if sum(mono(f, -b, -a, -z, k) * sum(Zv(k, f, g) * G(g) for g in range(nG)) for f in range(nG)) == diag(a * b + z ** 2 + real(k) ** 2 / 4, z, k) else 0
assert all(diagonal(a, b, z, k) == 1 for k in range(dZ + 16 * m + 1) for z in range(8 * m + 1) for b in range(4 * m + 1) for a in range(4 * m + 1))  #: diagonal
def ka(v: Nat) -> Real:
    return mu if v == 0 else kap
def KP(v: Nat, X: Real) -> Real:
    return sum(kp(v, e) * X ** e for e in range(n + 1 + 1))
def XP(j: Nat, X: Real) -> Real:
    return sum(xp(j, e) * X ** e for e in range(2 * m + 1))
def RP(v: Nat, j: Nat, X: Real) -> Real:
    return sum(rp(v, j, e) * X ** e for e in range(n + 4 * m + 1))
def denR(X: Real) -> Real:
    return ((mu + 1) ** 2 - X) ** (2 * m) * ((kap + 1) ** 2 - X) ** (n + 2 * m)
assert all(KP(v, real(k) ** 2) * (ka(v) ** 2 - real(k) ** 2) ** (v - 1 + 1) == (mu ** 2 - real(k) ** 2) * (kap ** 2 - real(k) ** 2) ** (n + 1) * en(v - 1, v - 1, 0, ka(v), k) for v in range(n + 2) for k in range(4 * n + 7))  #: KP
assert all(XP(j, real(k) ** 2) * (1 - real(k) ** 2) ** (j + 1) == (1 - real(k) ** 2) ** (2 * m) * en(j, j, 0, 1, k) for j in range(2 * m) for k in range(8 * m + 1))  #: XP
assert all(v - 1 + j == 0 or RP(v, j, real(k) ** 2) * ((ka(v) + 1) ** 2 - real(k) ** 2) ** (v - 1 + j - 1 + 1) == denR(real(k) ** 2) * en(v - 1 + j - 1, v - 1 + j - 1, 0, ka(v) + 1, k)
           for v in range(n + 2) for j in range(2 * m) for k in range(4 * n + 12 * m + 1))  #: RP
def Cp(v: Nat, j: Nat, X: Real) -> Real:
    return sum(cp(v, j, e) * X ** e for e in range(4 * m + 1))
def Cr(v: Nat, X: Real) -> Real:
    return sum(cr(v, e) * X ** e for e in range(4 * m + 1))
def Cq(b: Nat, c: Nat, X: Real) -> Real:
    return sum(cq(b, c, e) * X ** e for e in range(4 * m + 1))
def Ct(X: Real) -> Real:
    return sum(ct(e) * X ** e for e in range(4 * m + 1))
assert all(real(X) ** e * (1 - real(X)) == sum(rz(e, j) * real(2) ** (j + 1) * XP(j, X) / factorial(j) for j in range(2 * m)) for e in range(2 * m - 1) for X in range(2 * m + 1))  #: ry
assert all(Ct(X) == sum(Cr(v, X) * factorial(v - 1) for v in range(n + 2)) + sum(Cq(b, c, X) * ((1 + (-1) ** c) / 2 * real(X) ** (c // 2) * sum(rz(b + c // 2, j) for j in range(2 * m)))
                                                                                 for c in range(2 * m - 1) for b in range(2 * m - 1 - c)) for X in range(5 * m + 1))  #: ct
def fractions(X: Real, k: Nat) -> Nat:
    @table(2 * m)
    def A(j: Nat) -> Real:
        return sum(Cp(v, j, X) * KP(v, real(k) ** 2) for v in range(n + 2))
    @table(2 * m + 1)
    def B(c: Nat) -> Real:
        return sum(sum(cn(b, c, e) * X ** e for e in range(4 * m + 1)) * real(k) ** b for b in range(2 * n + 1))
    C = sum(Cr(v, X) * ((kap + ka(v)) ** (v - 1 + 1) * KP(v, real(k) ** 2)) for v in range(n + 2))
    return 1 if all((kap ** 2 - real(k) ** 2) * (c1 * diag(X + real(k) * z + real(k) ** 2 / 2, z + k / 2, k)) ==
                    (kap ** 2 - real(k) ** 2) * (sum(A(j) * XP(j, X + 2 * real(k) * z + real(k) ** 2) for j in range(2 * m))
                      + (1 - (X + 2 * real(k) * z + real(k) ** 2)) ** (2 * m) * sum(B(c) * ((real(c) + 1) * real(z) ** c - (1 + (-1) ** c) / 2 * X ** (c // 2)) for c in range(2 * m + 1))
                      + (mu ** 2 - real(k) ** 2) * (kap ** 2 - real(k) ** 2) ** (n + 1) * sum(Cq(b, c, X) * ((X + 2 * real(k) * z + real(k) ** 2) ** b * ((real(c) + 1) * (X + real(k) * z) ** c)) for c in range(2 * m - 1) for b in range(2 * m - 1 - c)))
                    + (1 - (X + 2 * real(k) * z + real(k) ** 2)) ** (2 * m) * C for z in range(4 * m + 1)) else 0
assert all(fractions(X, k) == 1 for k in range(dK + 1) for X in range(7 * m + 1))  #: fractions

# 6. The one-body inequality for every momentum, with two arctangents enclosed by rational functions.
def lo(i: Nat) -> Real:
    return mu + 1 if i == 0 else 0
def hi(i: Nat) -> Real:
    return kap + 1 if i == 0 else 1 / (kap + 1)
assert 0 < c2 and 2 * nM + n + 8 * m + 1 <= 2 * dQ + 1  #: c2
assert all(0 < mid(i) and mid(i) - lo(i) ** 2 <= wid(i) and hi(i) ** 2 - mid(i) <= wid(i) and c2 * (wid(i) ** nM * (hi(i) - lo(i))) <= em(i, nM) and
           all(abs(sum(c2 / (2 * real(j) + 1) * (choose(e, j) * (-1) ** j * mid(i) ** (e - j) * (hi(i) ** (2 * j + 1) - lo(i) ** (2 * j + 1))) for j in range(e + 1)) - am(i, e)) <= em(i, e) for e in range(nM))
           for i in range(2))  #: moments
def ca(i: Nat, e: Nat) -> Real:
    return cp(0, 0, e) + i * cp(1, 0, e)
def arc(i: Nat, x: Real, b: Real, D: Real) -> Real:
    return (sum(ca(i, e) * (-x) ** e for e in range(4 * m + 1)) * sum(am(i, e) * (b ** e * D ** (nM - 1 - e)) for e in range(nM))
            + sum(abs(ca(i, e)) * x ** e for e in range(4 * m + 1)) * (sum(em(i, e) * (b ** e * D ** (nM - 1 - e)) for e in range(nM)) + em(i, nM) * b ** nM))
@table(nB, nU)
def og(i: Nat, v: Nat) -> Real:
    return sum(off(i, u) * gram(i, u, v) for u in range(sz(i)))
@table(nG)
def mf(g: Nat) -> Real:
    return sum(og(i, v) * Bv(i, v, g, 0) for i in range(nB) for v in range(sz(i)))
assert all(mf(g) == 0 or ge(g, 0) + ge(g, 1) + ge(g, 2) == 0 for g in range(nG))  #: mf
def room(x: Real) -> Real:
    return (1 + x) ** (2 * m) * (c1 * c0 * lam * x + e1) + 2 * sum(mf(g) * (-x) ** ge(g, 3) for g in range(nG)) - Ct(-x)
def poles(x: Real) -> Real:
    return sum((real(0) if v - 1 + j == 0 else 1) * (Cp(v, j, -x) * RP(v, j, -x)) for j in range(2 * m) for v in range(n + 2))
def slack(x: Real) -> Real:
    return (c2 * ((x + mid(0)) ** nM * (1 + x * mid(1)) ** nM) * (denR(-x) * room(x) - poles(x))
            - denR(-x) * ((1 + x * mid(1)) ** nM * arc(0, x, 1, x + mid(0)) + (x + mid(0)) ** nM * arc(1, x, x, 1 + x * mid(1))))
def sos(x: Real) -> Real:
    return sum(qc(0, e) * x ** e for e in range(dQ + 1)) ** 2 + x * sum(qc(1, e) * x ** e for e in range(dQ + 1)) ** 2 + sum(abs(rest(e)) * x ** e for e in range(2 * dQ + 1 + 1))
assert all(slack(x) == sos(x) for x in range(2 * dQ + 1 + 1))  #: slack

# 7. The energy per particle.
assert claimed <= 0 and claimed < show(-(lam / (2 * c0 * c1) * (e1 + mu ** 2 * (kap ** 2) ** (n + 1) / c1 * sum(og(i, v) * off(i, v) for i in range(nB) for v in range(sz(i))) * (lam * edge) ** 3 / (4 * pi))
                                         + 2 * pi / (lam * mu) ** 2 / edge ** 3 + lam * mu / 2))  #: energy
```

The certificate's arrays, by value or by size: m_ = 3; n_ = 16; nL_ = 30; dA_ = 8; hel = [3, 3, 3, 3, 2, 3, 4, 2, 3, 4, 2, 3, 4, 1, 2, 3, 4, 5, 1, 2, 3, 4, 5, 0, 1, 2, 3, 4, 5, 6]; cnt = [1, 1, 1, 1, 3, 3, 3, 3, 3, 3, 3, 3, 3, 5, 5, 5, 5, 5, 5, 5, 5, 5, 5, 7, 7, 7, 7, 7, 7, 7]; he: 30 × 2 × 4; src: 30 × 7; kap_ = [7]; kap_s = 1; lam_ = [3]; lam_s = 1; mu_ = [1]; mu_s = 1; hc_: 30 × 2 × 1; hc_s: 30 × 2; rad_: 30 × 4 × 1; rad_s: 30 × 4; dc_: 30 × 7 × 7 × 1; dc_s: 30 × 7 × 7; nI_ = 192; nS_ = 4957; ns = [18, 113, 413, 1148, 2292, 3534, 4957, 3534, 2292, 1148, 413, 113, 18]; pidx: 30 × 30; pe: 13 × 4957; my_sq: 13 × 4957 × 3; my_unit: 1063 × 4; my_first: 60289; my_which: 12559; my_factor: 943922; laguerre_: 89 × 9 × 2; laguerre_s: 89 × 9; clebsch_: 12559 × 1; clebsch_s: 12559; nG_ = 140; nB_ = 74; nU_ = 261; dB_ = 22; dG_ = 6; ge: 140 × 4; sz: 74; my_start: 74; my_place: 74 × 261; my_op: 74 × 261; eidx: 30 × 30 × 30 × 30; my_rep: 16648 × 4; esign: 30 × 30 × 30 × 30; c0_ = [3273732889, 2964866009, 3719843104, 2704508372, 365525308, 1693895090, 2228781200, 58]; c0_s = 1; scale_ = [3273732889, 384451545, 1701565283, 2228781200, 58]; scale_s = 1; packed_: 137452 × 17; packed_s: 137452; Mr_: 16648 × 17 × 6; Mr_s: 16648 × 17; Vi_: 13 × 13 × 3; Vi_s: 13 × 13; Vd_ = [939524096, 1752857498, 1076306]; Vd_s = 1; Ms_ = [3273732889, 384451545, 1701565283, 2228781200, 58]; Ms_s = 1; tr_i: 74 × 261; tr_r_: 379 × 23 × 4; tr_r_s: 379 × 23; go_i: 141 × 140; go_r_: 320 × 7 × 2; go_r_s: 320 × 7; Tc_i: 30 × 30 × 140; Tc_r_: 2929 × 7 × 1; Tc_r_s: 2929 × 7; Zc_i: 140 × 140; Zc_r_: 1229 × 57 × 16; Zc_r_s: 1229 × 57; Dc_i: 13 × 13; Dc_r_: 92 × 81 × 16; Dc_r_s: 92 × 81; cp_i: 18 × 6; cp_r_: 109 × 13 × 81; cp_r_s: 109 × 13; cn_i: 33 × 7; ….

The calls to `show` printed:

```text
[-0.2297412380859582615389717 +/- 3.48e-26]
```

## Proof

Comments that start with `-->` or `/->` are Lean's own output: what is new in the first goal and its hypotheses before the next tactic, apart from very long entries. In them, … is a subterm that hasn't changed since that goal or hypothesis was last shown.

```lean
/-! A two-particle reduced density matrix bound for the charged Bose gas.  See solver/README.md for the argument. -/
attribute [local irreducible] Numerics.m Numerics.n Numerics.nL Numerics.nG Numerics.nB Numerics.nU Numerics.nI Numerics.nS Numerics.dA Numerics.dB Numerics.dG Numerics.nM Numerics.dQ Numerics.mu … (more names)

noncomputable section
namespace CB
open MeasureTheory Filter Topology Finset
open scoped RealInnerProductSpace ComplexConjugate Real

/-! ### Integrals together with their integrability -/
section
variable {α β E : Type*} [MeasureSpace α] [MeasureSpace β] [NormedAddCommGroup E] [NormedSpace ℝ E]
def HasInt (f : α → E) (c : E) : Prop := Integrable f ∧ ∫ x, f x = c
variable {f g : α → E} {a b : E}
lemma hasInt (h : Integrable f) : HasInt f (∫ x, f x) := ⟨h, rfl⟩
lemma HasInt.add (h : HasInt f a) (k : HasInt g b) : HasInt (fun x => f x + g x) (a + b) :=
  ⟨h.1.add k.1, by rw [integral_add h.1 k.1, h.2, k.2]⟩
lemma HasInt.sub (h : HasInt f a) (k : HasInt g b) : HasInt (fun x => f x - g x) (a - b) :=
  ⟨h.1.sub k.1, by rw [integral_sub h.1 k.1, h.2, k.2]⟩
lemma HasInt.sum {ι : Type*} (s : Finset ι) {f : ι → α → E} {c : ι → E} (h : ∀ i ∈ s, HasInt (f i) (c i)) :
    HasInt (fun x => ∑ i ∈ s, f i x) (∑ i ∈ s, c i) := …  -- left out, as it's much like another proof
lemma HasInt.mul {K : Type*} [RCLike K] {f : α → K} {a : K} (h : HasInt f a) (c : K) : HasInt (fun x => c * f x) (c * a) :=
  ⟨h.1.const_mul c, by rw [integral_const_mul, h.2]⟩
lemma HasInt.ae (h : HasInt f a) (e : ∀ᵐ x, f x = g x) (k : a = b) : HasInt g b :=
  ⟨h.1.congr e, by rw [← integral_congr_ae e, h.2, k]⟩
lemma HasInt.congr (h : HasInt f a) (e : ∀ x, f x = g x) (k : a = b) : HasInt g b := h.ae (ae_of_all _ e) k
lemma HasInt.map {F : Type*} [NormedAddCommGroup F] [NormedSpace ℝ F] [CompleteSpace E] [CompleteSpace F]
    (h : HasInt f a) (L : E →L[ℝ] F) : HasInt (fun x => L (f x)) (L a) :=
  ⟨L.integrable_comp h.1, by rw [L.integral_comp_comm h.1, h.2]⟩
lemma HasInt.re {f : α → ℂ} {a : ℂ} (h : HasInt f a) : HasInt (fun x => (f x).re) a.re := h.map Complex.reCLM
lemma HasInt.ofReal {f : α → ℝ} {a : ℝ} (h : HasInt f a) : HasInt (fun x => (f x : ℂ)) a := h.map Complex.ofRealCLM
lemma HasInt.le_ae {f g : α → ℝ} {a b : ℝ} (h : HasInt f a) (k : HasInt g b) (e : ∀ᵐ x, f x ≤ g x) : a ≤ b := by
  rw [← h.2, ← k.2]; exact integral_mono_ae h.1 k.1 e
lemma HasInt.le {f g : α → ℝ} {a b : ℝ} (h : HasInt f a) (k : HasInt g b) (e : ∀ x, f x ≤ g x) : a ≤ b :=
  h.le_ae k (ae_of_all _ e)
lemma HasInt.nonneg {f : α → ℝ} {a : ℝ} (h : HasInt f a) (e : ∀ x, 0 ≤ f x) : 0 ≤ a := h.2 ▸ integral_nonneg e
lemma HasInt.comp (h : HasInt f a) {T : β → α} (hT : MeasurePreserving T) : HasInt (fun x => f (T x)) a :=
  ⟨hT.integrable_comp_of_integrable h.1, by
    --> ⊢ ∫ (x : β), (fun x => f (T x)) x = a
    rw [← integral_map hT.measurable.aemeasurable (by rw [hT.map_eq]; exact h.1.1), hT.map_eq, h.2]⟩
lemma HasInt.prod {K : Type*} [RCLike K] [SigmaFinite (volume : Measure α)] [SigmaFinite (volume : Measure β)]
    {f : α → K} {g : β → K} {a b : K} (h : HasInt f a) (k : HasInt g b) :
    HasInt (fun w : α × β => f w.1 * g w.2) (a * b) :=
  ⟨h.1.mul_prod k.1, by rw [Measure.volume_eq_prod, integral_prod_mul, h.2, k.2]⟩
lemma HasInt.fst [SigmaFinite (volume : Measure α)] [SigmaFinite (volume : Measure β)] {f : α × β → E}
    (h : HasInt f a) : HasInt (fun x => ∫ y, f (x, y)) a :=
  ⟨h.1.integral_prod_left, by rw [← integral_prod _ h.1]; /-> ⊢ ∫ (z : α × β), f z ∂volume.prod volume = a -/ exact h.2⟩
lemma HasInt.snd [SigmaFinite (volume : Measure α)] [SigmaFinite (volume : Measure β)] {f : α × β → E}
    (h : HasInt f a) : HasInt (fun y => ∫ x, f (x, y)) a :=
  ⟨h.1.integral_prod_right, by rw [← integral_prod_symm _ h.1]; exact h.2⟩
omit [NormedSpace ℝ E] in
lemma dom {g : α → ℝ} (h : Integrable g) (m : AEStronglyMeasurable f) (e : ∀ x, ‖f x‖ ≤ g x) : Integrable f :=
  h.mono' m (ae_of_all _ e)
end

abbrev Cfg (N : ℕ) := Fin N → Space

/-- A phase. -/
def ph (t : ℝ) : ℂ := Complex.exp (t * Complex.I)
@[simp] lemma norm_ph (t) : ‖ph t‖ = 1 := Complex.norm_exp_ofReal_mul_I t
@[simp] lemma ph_zero : ph 0 = 1 := by simp [ph]
@[simp] lemma ph_re (t) : (ph t).re = Real.cos t := Complex.exp_ofReal_mul_I_re t
@[simp] lemma ph_im (t) : (ph t).im = Real.sin t := Complex.exp_ofReal_mul_I_im t
lemma ph_add (s t) : ph (s + t) = ph s * ph t := by simp [ph, add_mul, Complex.exp_add]
lemma conj_ph (t) : conj (ph t) = ph (-t) := by apply Complex.ext <;> simp
@[fun_prop] lemma continuous_ph : Continuous ph := by unfold ph; fun_prop
@[fun_prop] lemma measurable_ph : Measurable ph := continuous_ph.measurable
lemma inn (a b : ℂ) : ⟪a, b⟫ = (conj a * b).re := by simp [Complex.inner, mul_comm]
lemma inn_le (a b : ℂ) : ‖⟪a, b⟫‖ ≤ (‖a‖ ^ 2 + ‖b‖ ^ 2) / 2 :=
  (norm_inner_le_norm a b).trans (by nlinarith [sq_nonneg (‖a‖ - ‖b‖)])
lemma int4 : Integrable fun k : Space => 1 / (1 + ‖k‖) ^ 4 := by
  have := integrable_one_add_norm (E := Space) (μ := volume) (r := 4) (by simp; norm_num)
  refine this.congr (ae_of_all _ fun k => ?_)
  simp only; rw [Real.rpow_neg (by positivity)]; norm_cast; simp
end CB
end

noncomputable section
namespace CB
open MeasureTheory Filter Topology Finset
open scoped RealInnerProductSpace ComplexConjugate Real

/-! ### The two positivity conditions in momentum space -/
abbrev Ker := Space → Space → Space → ℝ
variable {N : ℕ}

instance : (volume : Measure (Cfg N)).IsAddHaarMeasure := Measure.pi.isAddHaarMeasure _
def dd (i j : Fin N) (k : Space) : Cfg N := Pi.single i k - Pi.single j k
@[fun_prop] lemma cont_single (i : Fin N) : Continuous fun k : Space => (Pi.single i k : Cfg N) :=
  continuous_single (A := fun _ => Space) i
@[fun_prop] lemma meas_single (i : Fin N) : Measurable fun k : Space => (Pi.single i k : Cfg N) := (cont_single i).measurable
@[fun_prop] lemma cont_dd (i j : Fin N) : Continuous (dd i j) := (cont_single i).sub (cont_single j)
@[fun_prop] lemma meas_dd (i j : Fin N) : Measurable (dd i j) := (cont_dd i j).measurable
lemma dd_add (i j : Fin N) (k l) : dd i j (k + l) = dd i j k + dd i j l := by simp only [dd, Pi.single_add]; /-> ⊢ Pi.single i k + Pi.single i l - (Pi.single j k + Pi.single j l) = Pi.single i k - Pi.single j k + (Pi.single i l - Pi.single j l) -/ abel
lemma dd_i {i j : Fin N} (h : i ≠ j) (k) : dd i j k i = k := by simp [dd, h]
lemma dd_j {i j : Fin N} (h : i ≠ j) (k) : dd i j k j = -k := by simp [dd, h.symm]

lemma shear {a : Space → Cfg N} (h : Measurable a) : MeasurePreserving fun w : Space × Cfg N => (w.1, w.2 + a w.1) :=
  (MeasurePreserving.id volume).skew_product (g := fun k P => P + a k) (by fun_prop)
    (ae_of_all _ fun k => map_add_right_eq_self _ _)

lemma decay (φ : SchwartzMap (Cfg N) ℂ) {i j : Fin N} (h : i ≠ j) :
    ∃ C, ∀ P k, ‖φ (P + dd i j k)‖ ≤ 1 / (1 + ‖k‖) ^ 4 * (C * (1 + ‖P‖) ^ 4) := by
  obtain ⟨C, hC⟩ : ∃ C, ∀ P, (1 + ‖P‖) ^ 4 * ‖φ P‖ ≤ C := ⟨_, fun P => by
    --> P : Cfg N  ⊢ (1 + ‖P‖) ^ 4 * ‖φ P‖ ≤ ?m.148
    simpa only [norm_iteratedFDeriv_zero] using φ.one_add_le_sup_seminorm_apply (𝕜 := ℝ) (m := (4, 0)) le_rfl le_rfl P⟩
  refine ⟨C, fun P k => ?_⟩
  --> P : Cfg N;  k : Space
  have h1 : ‖k‖ ≤ ‖P + dd i j k‖ + ‖P‖ := by
    have := norm_le_pi_norm (dd i j k) i
    --> this : ‖dd i j k i‖ ≤ ‖dd i j k‖
    rw [dd_i h] at this
    --> this : ‖k‖ ≤ ‖dd i j k‖
    exact this.trans (by simpa using norm_sub_le (P + dd i j k) P)
  rw [one_div, le_inv_mul_iff₀ (by positivity)]
  --> ⊢ (1 + ‖k‖) ^ 4 * ‖φ (P + dd i j k)‖ ≤ C * (1 + ‖P‖) ^ 4
  calc _ ≤ ((1 + ‖P + dd i j k‖) * (1 + ‖P‖)) ^ 4 * ‖φ (P + dd i j k)‖ := by
        gcongr; /-> ⊢ 1 + ‖k‖ ≤ (1 + ‖P + dd i j k‖) * (1 + ‖P‖) -/ nlinarith [mul_nonneg (norm_nonneg (P + dd i j k)) (norm_nonneg P)]
    _ = (1 + ‖P + dd i j k‖) ^ 4 * ‖φ (P + dd i j k)‖ * (1 + ‖P‖) ^ 4 := by ring
    _ ≤ _ := by gcongr; /-> ⊢ (1 + ‖P + dd i j k‖) ^ 4 * ‖φ (P + dd i j k)‖ ≤ C -/ exact hC _

lemma int_pair (φ : SchwartzMap (Cfg N) ℂ) {i j : Fin N} (h : i ≠ j) :
    Integrable fun w : Space × Cfg N => ‖φ (w.2 + dd i j w.1)‖ * ‖φ w.2‖ := by
  obtain ⟨C, hC⟩ := decay φ h
  --> C : ℝ;  hC : ∀ (P : Cfg N) (k : Space), ‖φ (P + dd i j k)‖ ≤ 1 / (1 + ‖k‖) ^ 4 * (C * (1 + ‖P‖) ^ 4)
  have hm := fun n => φ.integrable_pow_mul volume n
  --> hm : ∀ (n : ℕ), Integrable (fun x => ‖x‖ ^ n * ‖φ x‖) volume
  have h2 : Integrable fun P : Cfg N => C * (1 + ‖P‖) ^ 4 * ‖φ P‖ :=
    ((((((hm 0).add ((hm 1).const_mul 4)).add ((hm 2).const_mul 6)).add ((hm 3).const_mul 4)).add (hm 4)).const_mul C).congr
      (ae_of_all _ fun P => by simp only [Pi.add_apply]; /-> P : Cfg N  ⊢ C * (‖P‖ ^ 0 * ‖φ P‖ + 4 * (‖P‖ ^ 1 * ‖φ P‖) + 6 * (‖P‖ ^ 2 * ‖φ P‖) + 4 * (‖P‖ ^ 3 * ‖φ P‖) + ‖P‖ ^ 4 * ‖φ P‖) = C * (1 + ‖P‖) ^ 4 * ‖φ P‖ -/ ring)
  refine dom (int4.mul_prod h2) (by fun_prop) fun w => ?_
  --> w : Space × Cfg N
  --> ⊢ ‖‖φ (w.2 + dd i j w.1)‖ * ‖φ w.2‖‖ ≤ 1 / (1 + ‖w.1‖) ^ 4 * (C * (1 + ‖w.2‖) ^ 4 * ‖φ w.2‖)
  rw [norm_mul, norm_norm, norm_norm, ← mul_assoc]; gcongr; /-> ⊢ ‖φ (w.2 + dd i j w.1)‖ ≤ 1 / (1 + ‖w.1‖) ^ 4 * (C * (1 + ‖w.2‖) ^ 4) -/ exact hC _ _

structure BM (F : Ker) : Prop where
  m : Measurable fun w : Space × Space × Space => F w.1 w.2.1 w.2.2
  b : ∃ C, ∀ k p q, |F k p q| ≤ C

lemma BM.add {F G : Ker} (f : BM F) (g : BM G) : BM fun k p q => F k p q + G k p q := by
  obtain ⟨C, hC⟩ := f.b
  --> C : ℝ;  hC : ∀ (k p q : Space), |F k p q| ≤ C
  obtain ⟨D, hD⟩ := g.b
  --> D : ℝ;  hD : ∀ (k p q : Space), |G k p q| ≤ D
  exact ⟨f.m.add g.m, C + D, fun k p q => (abs_add_le _ _).trans (add_le_add (hC k p q) (hD k p q))⟩

def pf (φ : Cfg N → ℂ) (i j : Fin N) (F : Ker) (w : Space × Cfg N) : ℝ :=
  F w.1 (w.2 j - w.1) (w.2 i) * ⟪φ (w.2 + dd i j w.1), φ w.2⟫

lemma BM.int {F : Ker} (f : BM F) (φ : SchwartzMap (Cfg N) ℂ) {i j : Fin N} (h : i ≠ j) :
    HasInt (pf φ i j F) (∫ w, pf φ i j F w) := by
  obtain ⟨C, hC⟩ := f.b
  --> C : ℝ;  hC : ∀ (k p q : Space), |F k p q| ≤ C
  refine hasInt (dom ((int_pair φ h).const_mul C) (Measurable.aestronglyMeasurable ?_) fun w => ?_)
  --> ⊢ Measurable (pf (⇑φ) i j F)
  · exact (f.m.comp (f := fun w : Space × Cfg N => (w.1, w.2 j - w.1, w.2 i)) (by fun_prop)).mul
      (Continuous.measurable (by fun_prop))
  --> w : Space × Cfg N  ⊢ ‖pf (⇑φ) i j F w‖ ≤ C * (‖φ (w.2 + dd i j w.1)‖ * ‖φ w.2‖)
  · exact norm_mul_le_of_le (hC _ _ _) (norm_inner_le_norm _ _)

/-- The kernel of a nonnegative pair operator. -/
structure PK (W : Ker) : Prop where
  bm : BM W
  pos : ∀ N (φ : SchwartzMap (Cfg N) ℂ) i j, i ≠ j → 0 ≤ ∫ w, pf φ i j W w

lemma PK.zero : PK fun _ _ _ => 0 := ⟨⟨measurable_const, 0, by simp⟩, by simp [pf]⟩
lemma PK.add {F G : Ker} (f : PK F) (g : PK G) : PK fun k p q => F k p q + G k p q :=
  ⟨f.bm.add g.bm, fun N φ i j h => by
    --> ⊢ 0 ≤ ∫ (w : Space × Cfg N), pf (⇑φ) i j (fun k p q => F k p q + G k p q) w
    rw [(((f.bm.int φ h).add (g.bm.int φ h)).congr (g := pf φ i j _) (fun w => by simp only [pf]; ring) rfl).2]
    --> ⊢ 0 ≤ (∫ (w : Space × Cfg N), pf (⇑φ) i j F w) + ∫ (w : Space × Cfg N), pf (⇑φ) i j G w
    exact add_nonneg (f.pos N φ i j h) (g.pos N φ i j h)⟩
lemma PK.sum {ι : Type*} (s : Finset ι) {F : ι → Ker} (h : ∀ i ∈ s, PK (F i)) : PK fun k p q => ∑ i ∈ s, F i k p q := by
  classical
  induction s using Finset.induction_on with
  --> h : ∀ i ∈ ∅, PK (F i)  ⊢ PK fun k p q => ∑ i ∈ ∅, F i k p q
  | empty => simpa using PK.zero
  --> a : ι;  ha : a ∉ s;  ih : (∀ i ∈ s, PK (F i)) → PK fun k p q => ∑ i ∈ s, F i k p q
  --> h : ∀ i ∈ insert a s, PK (F i)  ⊢ PK fun k p q => ∑ i ∈ insert a s, F i k p q
  | insert a s ha ih => simpa only [sum_insert ha] using (h a (by simp)).add (ih fun i hi => h i (by simp [hi]))

lemma autocorr {i j : Fin N} (h : i ≠ j) (f : Cfg N → ℂ) (h1 : ∀ P, Integrable fun k => f (P + dd i j k)) :
    0 ≤ ∫ w : Space × Cfg N, ⟪f w.2, f (w.2 + dd i j w.1)⟫ := by
  by_cases h2 : Integrable fun w : Space × Cfg N => ⟪f w.2, f (w.2 + dd i j w.1)⟫
  swap
  --> h2 : ¬Integrable (fun w => ⟪f w.2, f (w.2 + dd i j w.1)⟫) volume
  · rw [integral_undef h2]
  --> h2 : Integrable (fun w => ⟪f w.2, f (w.2 + dd i j w.1)⟫) volume
  obtain ⟨g, gc, g0, g1⟩ : ∃ g : Space → ℝ, Continuous g ∧ (∀ x, 0 ≤ g x) ∧ HasInt g 1 := by
    let b : ContDiffBump (0 : Space) := default
    exact ⟨b.normed volume, b.continuous_normed, b.nonneg_normed, b.integrable_normed, b.integral_normed⟩
  let F := fun P => ∫ k, f (P + dd i j k)
  have hF : ∀ P k, F (P + dd i j k) = F P := fun P k => by
    --> P : Cfg N;  k : Space  ⊢ F (P + dd i j k) = F P
    simp only [F, add_assoc, ← dd_add]; /-> ⊢ ∫ (k_1 : Space), f (P + dd i j (k + k_1)) = ∫ (k : Space), f (P + dd i j k) -/ exact integral_add_left_eq_self (fun k => f (P + dd i j k)) k
  have h3 : HasInt (fun P => ⟪F P, f P⟫) _ := (hasInt h2).snd.congr
    (fun P => by rw [real_inner_comm]; exact integral_inner (𝕜 := ℝ) (h1 P) (f P)) rfl
  --> h3 : HasInt (fun P => ⟪F P, f P⟫) (∫ (x : Space × Cfg N), ⟪f x.2, f (x.2 + dd i j x.1)⟫)
  have g2 : ∀ p, HasInt (fun k => g (p - k)) 1 := fun p => g1.comp (Measure.measurePreserving_sub_left volume p)
  have h4 : Integrable fun w : Space × Cfg N => g (w.2 i - w.1) * ⟪F w.2, f w.2⟫ := by
    refine (integrable_prod_iff' ((Continuous.aestronglyMeasurable (by fun_prop)).mul h3.1.1.comp_snd)).2
      ⟨ae_of_all _ fun P => (g2 (P i)).1.mul_const ⟪F P, f P⟫, h3.1.norm.congr (ae_of_all _ fun P => ?_)⟩
    --> P : Cfg N
    --> ⊢ (fun a => ‖⟪F a, f a⟫‖) P = (fun y => ∫ (x : Space), ‖((fun w => g (w.2 i - w.1)) * fun z => ⟪F z.2, f z.2⟫) (x, y)‖) P
    simp only [Pi.mul_apply, norm_mul, Real.norm_of_nonneg (g0 _), integral_mul_const, (g2 _).2, one_mul]
  have h5 := (hasInt h4).snd.2
  --> h5 : ∫ (x : Cfg N), (fun y => ∫ (x : Space), g ((x, y).2 i - (x, y).1) * ⟪F (x, y).2, f (x, y).2⟫) x = ∫ (x : Space × Cfg N), g (x.2 i - x.1) * ⟪F x.2, f x.2⟫
  simp only [integral_mul_const, (g2 _).2, one_mul, h3.2] at h5
  --> h5 : ∫ (x : Space × Cfg N), ⟪f x.2, f (x.2 + dd i j x.1)⟫ = ∫ (x : Space × Cfg N), g (x.2 i - x.1) * ⟪F x.2, f x.2⟫
  rw [h5]
  --> ⊢ 0 ≤ ∫ (x : Space × Cfg N), g (x.2 i - x.1) * ⟪F x.2, f x.2⟫
  refine ((hasInt h4).comp (shear (meas_dd i j))).snd.nonneg fun P => ?_
  --> P : Cfg N
  --> ⊢ 0 ≤ ∫ (x : Space), g (((x, P).1, (x, P).2 + dd i j (x, P).1).2 i - ((x, P).1, (x, P).2 + dd i j (x, P).1).1) * ⟪F ((x, P).1, (x, P).2 + dd i j (x, P).1).2, f ((x, P).1, (x, P).2 + dd i j (x, P).1).2⟫
  simp only [hF, Pi.add_apply, dd_i h, add_sub_cancel_right, integral_const_mul, integral_inner (h1 P)]
  --> ⊢ 0 ≤ g (P i) * ⟪F P, ∫ (x : Space), f (P + dd i j x) ∂volume⟫
  exact mul_nonneg (g0 _) real_inner_self_nonneg

lemma autocorr' (φ : SchwartzMap (Cfg N) ℂ) {i j : Fin N} (h : i ≠ j) (a : Cfg N → ℂ) (ma : Measurable a) (B : ℝ) (ba : ∀ P, ‖a P‖ ≤ B) :
    ∃ c, 0 ≤ c ∧ HasInt (fun w : Space × Cfg N => ⟪a w.2 * φ w.2, a (w.2 + dd i j w.1) * φ (w.2 + dd i j w.1)⟫) c := by
  obtain ⟨C, hC⟩ := decay φ h
  --> C : ℝ;  hC : ∀ (P : Cfg N) (k : Space), ‖φ (P + dd i j k)‖ ≤ 1 / (1 + ‖k‖) ^ 4 * (C * (1 + ‖P‖) ^ 4)
  have mφ : Measurable φ := φ.continuous.measurable
  refine ⟨_, autocorr h (fun P => a P * φ P) fun P => ?_, hasInt ?_⟩
  --> P : Cfg N  ⊢ Integrable (fun k => a (P + dd i j k) * φ (P + dd i j k)) volume
  · exact dom ((int4.mul_const (C * (1 + ‖P‖) ^ 4)).const_mul B) (Measurable.aestronglyMeasurable (by fun_prop))
      fun k => norm_mul_le_of_le (ba _) (hC _ _)
  --> ⊢ Integrable (fun w => ⟪a w.2 * φ w.2, a (w.2 + dd i j w.1) * φ (w.2 + dd i j w.1)⟫) volume
  · refine dom ((int_pair φ h).const_mul (B ^ 2)) (Measurable.aestronglyMeasurable (by fun_prop)) fun w => ?_
    --> w : Space × Cfg N
    --> ⊢ ‖⟪a w.2 * φ w.2, a (w.2 + dd i j w.1) * φ (w.2 + dd i j w.1)⟫‖ ≤ B ^ 2 * (‖φ (w.2 + dd i j w.1)‖ * ‖φ w.2‖)
    refine (norm_inner_le_norm _ _).trans ?_
    --> ⊢ ‖a w.2 * φ w.2‖ * ‖a (w.2 + dd i j w.1) * φ (w.2 + dd i j w.1)‖ ≤ B ^ 2 * (‖φ (w.2 + dd i j w.1)‖ * ‖φ w.2‖)
    rw [← norm_mul]
    --> ⊢ ‖a w.2 * φ w.2 * (a (w.2 + dd i j w.1) * φ (w.2 + dd i j w.1))‖ ≤ B ^ 2 * (‖φ (w.2 + dd i j w.1)‖ * ‖φ w.2‖)
    exact (norm_mul_le_of_le (norm_mul_le_of_le (ba _) le_rfl) (norm_mul_le_of_le (ba _) le_rfl)).trans_eq (by ring)

lemma PK.basic (A : Space → Space → Space → ℂ) (B : Space → ℝ)
    (mA : Measurable fun w : Space × Space × Space => A w.1 w.2.1 w.2.2) (hB : Integrable B)
    (hA : ∀ x p q, ‖A x p q‖ ^ 2 ≤ B x) :
    ∃ W : Ker, PK W ∧ ∀ k q p, HasInt (fun x => (ph (-⟪k, x⟫) * (conj (A x (p + k) q) * A x p (q + k))).re) (W k q p) := by
  let T := fun (k q p x : Space) => (ph (-⟪k, x⟫) * (conj (A x (p + k) q) * A x p (q + k))).re
  have hb : ∀ k q p x, ‖T k q p x‖ ≤ B x := fun k q p x => (Complex.abs_re_le_norm _).trans (by
    --> k q p x : Space  ⊢ ‖ph (-⟪k, x⟫) * ((starRingEnd ℂ) (A x (p + k) q) * A x p (q + k))‖ ≤ B x
    simp only [norm_mul, norm_ph, RCLike.norm_conj]
    --> ⊢ 1 * (‖A x (p + k) q‖ * ‖A x p (q + k)‖) ≤ B x
    nlinarith [hA x (p + k) q, hA x p (q + k), sq_nonneg (‖A x (p + k) q‖ - ‖A x p (q + k)‖)])
  have hm : ∀ {α : Type} [MeasurableSpace α] {k q p x : α → Space}, Measurable k → Measurable q → Measurable p →
      Measurable x → Measurable fun a => T (k a) (q a) (p a) (x a) := fun k q p x =>
    Complex.measurable_re.comp ((measurable_ph.comp (k.inner x).neg).mul
      ((Complex.continuous_conj.measurable.comp (mA.comp (x.prodMk ((p.add k).prodMk q)))).mul (mA.comp (x.prodMk (p.prodMk (q.add k))))))
  refine ⟨fun k q p => ∫ x, T k q p x, ⟨⟨?_, ∫ x, B x, fun k q p => norm_integral_le_of_norm_le hB (ae_of_all _ (hb k q p))⟩, ?_⟩,
    fun k q p => hasInt (dom hB (hm measurable_const measurable_const measurable_const measurable_id).aestronglyMeasurable (hb k q p))⟩
  --> ⊢ Measurable fun w => ∫ (x : Space), T w.1 w.2.1 w.2.2 x
  · exact (StronglyMeasurable.integral_prod_right' (f := fun w : (Space × Space × Space) × Space => T w.1.1 w.1.2.1 w.1.2.2 w.2)
      (hm (by fun_prop) (by fun_prop) (by fun_prop) (by fun_prop)).stronglyMeasurable).measurable
  --> ⊢ ∀ (N : ℕ) (φ : SchwartzMap (Cfg N) ℂ) (i j : Fin N), i ≠ j → 0 ≤ ∫ (w : Space × Cfg N), pf (⇑φ) i j (fun k q p => ∫ (x : Space), T k q p x) w
  intro N φ i j h
  --> N : ℕ;  φ : SchwartzMap (Cfg N) ℂ;  i j : Fin N;  h : i ≠ j
  have h1 : Integrable fun v : Space × Space × Cfg N => pf φ i j (fun k q p => T k q p v.1) v.2 :=
    dom (hB.mul_prod (int_pair φ h)) (Measurable.aestronglyMeasurable
      ((hm (by fun_prop) (by fun_prop) (by fun_prop) (by fun_prop)).mul (Continuous.measurable (by fun_prop))))
      fun v => norm_mul_le_of_le (hb _ _ _ _) (norm_inner_le_norm _ _)
  rw [((hasInt h1).snd.congr (g := pf φ i j _) (fun w => by simp only [pf, integral_mul_const]) rfl).2]
  --> ⊢ 0 ≤ ∫ (x : Space × Space × Cfg N), pf (⇑φ) i j (fun k q p => T k q p x.1) x.2
  refine (hasInt h1).fst.nonneg fun x => ?_
  --> x : Space  ⊢ 0 ≤ ∫ (y : Space × Cfg N), pf (⇑φ) i j (fun k q p => T k q p (x, y).1) (x, y).2
  let a := fun P : Cfg N => ph ⟪P i, x⟫ * A x (P i) (P j)
  have ma : Measurable a := (Continuous.measurable (by fun_prop)).mul (mA.comp (f := fun P : Cfg N => (x, P i, P j)) (by fun_prop))
  have ba : ∀ P, ‖a P‖ ≤ √(B x) := fun P => by simpa [a] using Real.le_sqrt_of_sq_le (hA x (P i) (P j))
  obtain ⟨c, c0, hc⟩ := autocorr' φ h a ma _ ba
  --> c : ℝ;  c0 : 0 ≤ c
  --> hc : HasInt (fun w => ⟪a w.2 * φ w.2, a (w.2 + dd i j w.1) * φ (w.2 + dd i j w.1)⟫) c
  obtain ⟨d, d0, hd⟩ := autocorr' φ h (fun P => conj (a P)) (Complex.continuous_conj.measurable.comp ma) √(B x) (by simpa using ba)
  --> d : ℝ;  d0 : 0 ≤ d
  --> hd : HasInt (fun w => ⟪(starRingEnd ℂ) (a w.2) * φ w.2, (starRingEnd ℂ) (a (w.2 + dd i j w.1)) * φ (w.2 + dd i j w.1)⟫) d
  rw [(((hc.add hd).mul (1 / 2)).congr (g := fun y => pf φ i j (fun k q p => T k q p x) y) (fun w => ?_) rfl).2]
  --> ⊢ 0 ≤ 1 / 2 * (c + d)
  · positivity
  --> w : Space × Cfg N
  --> ⊢ 1 / 2 * (⟪a w.2 * φ w.2, a (w.2 + dd i j w.1) * φ (w.2 + dd i j w.1)⟫ + ⟪(starRingEnd ℂ) (a w.2) * φ w.2, (starRingEnd ℂ) (a (w.2 + dd i j w.1)) * φ (w.2 + dd i j w.1)⟫) = pf (⇑φ) i j (fun k q p => T k q p x) w
  have : T w.1 (w.2 j - w.1) (w.2 i) x = (conj (a (w.2 + dd i j w.1)) * a w.2).re := by
    simp only [T, a, Pi.add_apply, dd_i h, dd_j h, map_mul, conj_ph, sub_add_cancel, ← sub_eq_add_neg]
    --> ⊢ (ph (-⟪w.1, x⟫) * ((starRingEnd ℂ) (A x (w.2 i + w.1) (w.2 j - w.1)) * A x (w.2 i) (w.2 j))).re = (ph (-⟪w.2 i + w.1, x⟫) * (starRingEnd ℂ) (A x (w.2 i + w.1) (w.2 j - w.1)) * (ph ⟪w.2 i, x⟫ * A x (w.2 i) (w.2 j))).re
    rw [mul_mul_mul_comm, ← ph_add, inner_add_left]; congr 3; /-> ⊢ -⟪w.1, x⟫ = -(⟪w.2 i, x⟫ + ⟪w.1, x⟫) + ⟪w.2 i, x⟫ -/ ring
  simp only [pf, this, inn, Complex.mul_re, Complex.mul_im, Complex.conj_re, Complex.conj_im]; ring

/-- A positive kernel of one-body operators, with its coupling `u` to the background. -/
structure GK (Z : Ker) (u : Space → Space → ℝ) (z α β : ℝ) : Prop where
  mZ : Measurable fun w : Space × Space × Space => Z w.1 w.2.1 w.2.2
  mu : Measurable fun w : Space × Space => u w.1 w.2
  symm : ∀ k p q, Z k p q = Z k q p
  psd : ∀ k N (p : Fin N → Space) (c : Fin N → ℂ) (χ : ℂ),
    0 ≤ ∑ i, ∑ j, Z k (p j) (p i) * ⟪c j, c i⟫ - 2 * ∑ i, u k (p i) * ⟪χ, c i⟫ + z * ‖χ‖ ^ 2
  one : ∀ p, ∃ t, HasInt (fun k => Z k p p) t ∧ t - 2 * u 0 p ≤ α * ‖p‖ ^ 2 + β
  cont : ∀ ε > 0, ∀ᶠ k in 𝓝 0, ∀ p, |u k p - u 0 p| ≤ ε

variable {Z Z' W : Ker} {u u' : Space → Space → ℝ} {z α β z' α' β' : ℝ}
lemma GK.add (g : GK Z u z α β) (h : GK Z' u' z' α' β') :
    GK (fun k p q => Z k p q + Z' k p q) (fun k p => u k p + u' k p) (z + z') (α + α') (β + β') where
  mZ := g.mZ.add h.mZ
  mu := g.mu.add h.mu
  symm k p q := by rw [g.symm, h.symm]
  psd k N p c χ := by simp only [add_mul, sum_add_distrib]; /-> ⊢ 0 ≤ ∑ x, ∑ x_1, Z k (p x_1) (p x) * ⟪c x_1, c x⟫ + ∑ x, ∑ x_1, Z' k (p x_1) (p x) * ⟪c x_1, c x⟫ - 2 * (∑ x, u k (p x) * ⟪χ, c x⟫ + ∑ x, u' k (p x) * ⟪χ, c x⟫) + (z * ‖χ‖ ^ 2 + z' * ‖χ‖ ^ 2) -/ linarith [g.psd k N p c χ, h.psd k N p c χ]
  one p := by
    --> ⊢ ∃ t, HasInt (fun k => Z k p p + Z' k p p) t ∧ t - 2 * (u 0 p + u' 0 p) ≤ (α + α') * ‖p‖ ^ 2 + (β + β')
    obtain ⟨s, a, b⟩ := g.one p
    --> s : ℝ;  a : HasInt (fun k => Z k p p) s;  b : s - 2 * u 0 p ≤ α * ‖p‖ ^ 2 + β
    obtain ⟨t, c, d⟩ := h.one p
    --> t : ℝ;  c : HasInt (fun k => Z' k p p) t;  d : t - 2 * u' 0 p ≤ α' * ‖p‖ ^ 2 + β'
    exact ⟨_, a.add c, by linarith⟩
  cont ε e := by
    --> ⊢ ∀ᶠ (k : Space) in 𝓝 0, ∀ (p : Space), |u k p + u' k p - (u 0 p + u' 0 p)| ≤ ε
    filter_upwards [g.cont _ (half_pos e), h.cont _ (half_pos e)] with k a b p
    --> k : Space;  a : ∀ (p : Space), |u k p - u 0 p| ≤ ε / 2;  b : ∀ (p : Space), |u' k p - u' 0 p| ≤ ε / 2
    --> p : Space
    have a := abs_le.1 (a p); have b := abs_le.1 (b p); rw [abs_le]; /-> a : -(ε / 2) ≤ u k p - u 0 p ∧ u k p - u 0 p ≤ ε / 2;  b : -(ε / 2) ≤ u' k p - u' 0 p ∧ u' k p - u' 0 p ≤ ε / 2  ⊢ -ε ≤ u k p + u' k p - (u 0 p + u' 0 p) ∧ u k p + u' k p - (u 0 p + u' 0 p) ≤ ε -/ constructor <;> linarith

lemma GK.bdd (g : GK Z u z α β) (w : BM W) {v : Space → ℝ} (bv : BM fun k _ _ => v k)
    (e : ∀ k q p, Z k q p + W k q p + (Z (-k) (p + k) (q + k) + W (-k) (p + k) (q + k)) = 2 * v k) :
    BM Z ∧ 0 ≤ z ∧ ∃ C, ∀ k p, |u k p| ≤ C := by
  obtain ⟨C, hC⟩ := w.b
  --> C : ℝ;  hC : ∀ (k p q : Space), |W k p q| ≤ C
  obtain ⟨D, hD⟩ := bv.b
  --> D : ℝ;  hD : ∀ (k p q : Space), |v k| ≤ D
  have h0 : ∀ k p, 0 ≤ Z k p p := fun k p => by simpa using g.psd k 1 ![p] ![1] 0
  have h1 : ∀ k p, Z k p p ≤ 2 * C + 2 * D := fun k p => by
    --> k p : Space  ⊢ Z k p p ≤ 2 * C + 2 * D
    linarith [e k p p, h0 (-k) (p + k), abs_le.1 (hC k p p), abs_le.1 (hC (-k) (p + k) (p + k)), abs_le.1 (hD k p p)]
  refine ⟨⟨g.mZ, 2 * C + 2 * D, fun k p q => ?_⟩, by simpa using g.psd 0 0 ![] ![] 1, C + D + z / 2, fun k p => ?_⟩
  --> k p q : Space  ⊢ |Z k p q| ≤ 2 * C + 2 * D
  · have a := g.psd k 2 ![p, q] ![1, 1] 0
    --> a : 0 ≤ ∑ i, ∑ j, Z k (![p, q] j) (![p, q] i) * ⟪![1, 1] j, ![1, 1] i⟫ - 2 * ∑ i, u k (![p, q] i) * ⟪0, ![1, 1] i⟫ + z * ‖0‖ ^ 2
    have b := g.psd k 2 ![p, q] ![1, -1] 0
    --> b : 0 ≤ ∑ i, ∑ j, Z k (![p, q] j) (![p, q] i) * ⟪![1, -1] j, ![1, -1] i⟫ - 2 * ∑ i, u k (![p, q] i) * ⟪0, ![1, -1] i⟫ + z * ‖0‖ ^ 2
    simp at a b
    --> a : 0 ≤ Z k p p + Z k q p + (Z k p q + Z k q q);  b : 0 ≤ Z k p p + -Z k q p + (-Z k p q + Z k q q)
    rw [abs_le]; /-> ⊢ -(2 * C + 2 * D) ≤ Z k p q ∧ Z k p q ≤ 2 * C + 2 * D -/ constructor <;> linarith [h1 k p, h1 k q, g.symm k p q]
  --> k p : Space  ⊢ |u k p| ≤ C + D + z / 2
  · have a := g.psd k 1 ![p] ![1] 1
    --> a : 0 ≤ ∑ i, ∑ j, Z k (![p] j) (![p] i) * ⟪![1] j, ![1] i⟫ - 2 * ∑ i, u k (![p] i) * ⟪1, ![1] i⟫ + z * ‖1‖ ^ 2
    have b := g.psd k 1 ![p] ![-1] 1
    --> b : 0 ≤ ∑ i, ∑ j, Z k (![p] j) (![p] i) * ⟪![-1] j, ![-1] i⟫ - 2 * ∑ i, u k (![p] i) * ⟪1, ![-1] i⟫ + z * ‖1‖ ^ 2
    simp at a b
    --> a : 0 ≤ Z k p p - 2 * u k p + z;  b : 0 ≤ Z k p p + 2 * u k p + z
    rw [abs_le]; /-> ⊢ -(C + D + z / 2) ≤ u k p ∧ u k p ≤ C + D + z / 2 -/ constructor <;> linarith [h1 k p]

lemma GK.main (g : GK Z u z α β) (w : PK W) {v : Space → ℝ} (bv : BM fun k _ _ => v k) (bZ : BM Z)
    (e : ∀ k q p, Z k q p + W k q p + (Z (-k) (p + k) (q + k) + W (-k) (p + k) (q + k)) = 2 * v k)
    {C : ℝ} (hC : ∀ k p, |u k p| ≤ C) (φ : SchwartzMap (Cfg N) ℂ) (n1 : HasInt (fun P => ‖φ P‖ ^ 2) 1)
    (T D : Fin N → ℝ) (hT : ∀ i, HasInt (fun P : Cfg N => ‖P i‖ ^ 2 * ‖φ P‖ ^ 2) (T i))
    (χ : Space → ℂ) (cχ : Continuous χ) (iχ : Integrable χ) {X Y η : ℝ} (hη : 0 < η) (hX : HasInt (fun k => ‖χ k‖ ^ 2) X)
    (ω : Space → ℝ) (hω : ∀ k p, |u k p - u 0 p| ≤ ω k) (hY : HasInt (fun k => ω k * ‖χ k‖) Y)
    (hD : ∀ i, HasInt (fun P => ‖(∫ k, χ k * φ (P + Pi.single i k)) - φ P‖ ^ 2) (D i)) :
    0 ≤ ∑ i, ∑ j, (if i = j then 0 else ∫ w, pf φ i j (fun k _ _ => v k) w) +
      ∑ i, (α * T i + β + 2 * Y + η + C ^ 2 / η * D i) + z * X := by
  let I := fun (F : Ker) (i j : Fin N) => if i = j then 0 else ∫ w, pf φ i j F w
  have two : ∀ i j, I Z i j + I Z j i ≤ 2 * I (fun k _ _ => v k) i j := fun i j => by
    --> i j : Fin N  ⊢ I Z i j + I Z j i ≤ 2 * I (fun k x x_1 => v k) i j
    by_cases h : i = j
    --> h : i = j
    · simp [I, h]
    --> h : ¬i = j
    have h' := Ne.symm h
    --> h' : j ≠ i
    simp only [I, h, h', if_false]
    --> ⊢ (∫ (w : Space × Cfg N), pf (⇑φ) i j Z w) + ∫ (w : Space × Cfg N), pf (⇑φ) j i Z w ≤ 2 * ∫ (w : Space × Cfg N), pf (⇑φ) i j (fun k x x_1 => v k) w
    have := (((bZ.int φ h).add (w.bm.int φ h)).add (((bZ.int φ h').add (w.bm.int φ h')).comp
      ((Measure.measurePreserving_neg volume).prod (MeasurePreserving.id volume)))).le ((bv.int φ h).mul 2) fun w => le_of_eq (by
        --> w : Space × Cfg N
        --> ⊢ pf (⇑φ) i j Z w + pf (⇑φ) i j W w + (pf (⇑φ) j i Z (Prod.map Neg.neg id w) + pf (⇑φ) j i W (Prod.map Neg.neg id w)) = 2 * pf (⇑φ) i j (fun k x x_1 => v k) w
        have : dd j i (-w.1) = dd i j w.1 := by simp only [dd, Pi.single_neg]; /-> ⊢ -Pi.single j w.1 - -Pi.single i w.1 = Pi.single i w.1 - Pi.single j w.1 -/ abel
        have e := e w.1 (w.2 j - w.1) (w.2 i)
        --> e : Z w.1 (w.2 j - w.1) (w.2 i) + W w.1 (w.2 j - w.1) (w.2 i) + (Z (-w.1) (w.2 i + w.1) (w.2 j - w.1 + w.1) + W (-w.1) (w.2 i + w.1) (w.2 j - w.1 + w.1)) = 2 * v w.1
        simp only [pf, Prod.map, id, this, sub_neg_eq_add, sub_add_cancel] at e ⊢
        --> e : … + (Z (-w.1) (w.2 i + w.1) (w.2 j) + W (-w.1) (w.2 i + w.1) (w.2 j)) = 2 * v w.1
        --> ⊢ Z w.1 (w.2 j - w.1) (w.2 i) * ⟪φ (w.2 + dd i j w.1), φ w.2⟫ + W w.1 (w.2 j - w.1) (w.2 i) * ⟪φ (w.2 + dd i j w.1), φ w.2⟫ + (Z (-w.1) (w.2 i + w.1) (w.2 j) * ⟪φ (w.2 + dd i j w.1), φ w.2⟫ + W (-w.1) (w.2 i + w.1) (w.2 j) * ⟪φ (w.2 + dd i j w.1), φ w.2⟫) = 2 * (v w.1 * ⟪φ (w.2 + dd i j w.1), φ w.2⟫)
        linear_combination e * ⟪φ (w.2 + dd i j w.1), φ w.2⟫)
    --> this : ((∫ (w : Space × Cfg N), pf (⇑φ) i j Z w) + ∫ (w : Space × Cfg N), pf (⇑φ) i j W w) + ((∫ (w : Space × Cfg N), pf (⇑φ) j i Z w) + ∫ (w : Space × Cfg N), pf (⇑φ) j i W w) ≤ 2 * ∫ (w : Space × Cfg N), pf (⇑φ) i j (fun k x x_1 => v k) w
    linarith [w.pos N φ i j h, w.pos N φ j i h']
  --> two : ∀ (i j : Fin N), I Z i j + I Z j i ≤ 2 * I (fun k x x_1 => v k) i j
  have two := sum_le_sum fun i (_ : i ∈ univ) => sum_le_sum fun j (_ : j ∈ univ) => two i j
  --> two : ∑ i, ∑ i_1, (I Z i i_1 + I Z i_1 i) ≤ ∑ i, ∑ i_1, 2 * I (fun k x x_1 => v k) i i_1
  simp only [sum_add_distrib, ← mul_sum] at two
  --> two : ∑ x, ∑ x_1, I Z x x_1 + ∑ x, ∑ x_1, I Z x_1 x ≤ 2 * ∑ i, ∑ i_1, I (fun k x x_1 => v k) i i_1
  rw [sum_comm (f := fun i j => I Z j i)] at two
  --> two : ∑ x, ∑ x_1, I Z x x_1 + ∑ y, ∑ x, I Z y x ≤ 2 * ∑ i, ∑ i_1, I (fun k x x_1 => v k) i i_1
  have one : ∀ i, ∃ c, HasInt (fun w : Space × Cfg N => Z w.1 (w.2 i) (w.2 i) * ‖φ w.2‖ ^ 2 -
      2 * (u w.1 (w.2 i) * ⟪χ w.1 * φ (w.2 + Pi.single i w.1), φ w.2⟫)) c ∧ c ≤ α * T i + β + 2 * Y + η + C ^ 2 / η * D i := fun i => by
    --> i : Fin N
    --> ⊢ ∃ c, HasInt (fun w => Z w.1 (w.2 i) (w.2 i) * ‖φ w.2‖ ^ 2 - 2 * (u w.1 (w.2 i) * ⟪χ w.1 * φ (w.2 + Pi.single i w.1), φ w.2⟫)) c ∧ c ≤ α * T i + β + 2 * Y + η + C ^ 2 / η * D i
    choose t ht lt using g.one
    --> t : Space → ℝ;  ht : ∀ (p : Space), HasInt (fun k => Z k p p) (t p)
    --> lt : ∀ (p : Space), t p - 2 * u 0 p ≤ α * ‖p‖ ^ 2 + β
    have h0 : ∀ k p, 0 ≤ Z k p p := fun k p => by simpa using g.psd k 1 ![p] ![1] 0
    have m1 : AEStronglyMeasurable (fun w : Space × Cfg N => Z w.1 (w.2 i) (w.2 i) * ‖φ w.2‖ ^ 2) (volume.prod volume) :=
      ((g.mZ.comp (f := fun w : Space × Cfg N => (w.1, w.2 i, w.2 i)) (by fun_prop)).mul (Continuous.measurable (by fun_prop))).aestronglyMeasurable
    have i1 : Integrable fun w : Space × Cfg N => Z w.1 (w.2 i) (w.2 i) * ‖φ w.2‖ ^ 2 := by
      refine (integrable_prod_iff' m1).2 ⟨ae_of_all _ fun P => (ht (P i)).1.mul_const (‖φ P‖ ^ 2),
        dom (((hT i).mul α).add (n1.mul (β + 2 * C))).1 m1.prod_swap.norm.integral_prod_right' fun P => ?_⟩
      --> P : Cfg N
      --> ⊢ ‖∫ (x : Space), ‖Z (x, P).1 ((x, P).2 i) ((x, P).2 i) * ‖φ (x, P).2‖ ^ 2‖‖ ≤ α * (‖P i‖ ^ 2 * ‖φ P‖ ^ 2) + (β + 2 * C) * ‖φ P‖ ^ 2
      simp only [norm_mul, Real.norm_of_nonneg (h0 _ _), integral_mul_const, (ht _).2, norm_pow, norm_norm,
        Real.norm_of_nonneg ((ht _).nonneg fun _ => h0 _ _)]
      --> ⊢ t (P i) * ‖φ P‖ ^ 2 ≤ α * (‖P i‖ ^ 2 * ‖φ P‖ ^ 2) + (β + 2 * C) * ‖φ P‖ ^ 2
      nlinarith [lt (P i), abs_le.1 (hC 0 (P i)), sq_nonneg ‖φ P‖]
    let J := fun w : Space × Cfg N => ⟪χ w.1 * φ (w.2 + Pi.single i w.1), φ w.2⟫
    have key : ∀ (f : Space × Cfg N → ℝ) (b : Space → ℝ) y, Measurable f → (∀ w, |f w| ≤ b w.1) → HasInt (fun k => b k * ‖χ k‖) y →
        ∃ c, HasInt (fun w => f w * J w) c ∧ |c| ≤ y := fun f b y mf hb hy => by
      --> f : Space × Cfg N → ℝ;  b : Space → ℝ;  y : ℝ;  mf : Measurable f
      --> hb : ∀ (w : Space × Cfg N), |f w| ≤ b w.1;  hy : HasInt (fun k => b k * ‖χ k‖) y
      --> ⊢ ∃ c, HasInt (fun w => f w * J w) c ∧ |c| ≤ y
      have a := ((hy.prod n1).add ((hy.prod n1).comp (shear (meas_single i)))).mul (1 / 2)
      --> a : HasInt (fun x => 1 / 2 * (b x.1 * ‖χ x.1‖ * ‖φ x.2‖ ^ 2 + b (x.1, x.2 + Pi.single i x.1).1 * ‖χ (x.1, x.2 + Pi.single i x.1).1‖ * ‖φ (x.1, x.2 + Pi.single i x.1).2‖ ^ 2)) (1 / 2 * (y * 1 + y * 1))
      have l : ∀ w, ‖f w * J w‖ ≤ 1 / 2 * (b w.1 * ‖χ w.1‖ * ‖φ w.2‖ ^ 2 + b w.1 * ‖χ w.1‖ * ‖φ (w.2 + Pi.single i w.1)‖ ^ 2) := fun w => by
        --> w : Space × Cfg N
        --> ⊢ ‖f w * J w‖ ≤ 1 / 2 * (b w.1 * ‖χ w.1‖ * ‖φ w.2‖ ^ 2 + b w.1 * ‖χ w.1‖ * ‖φ (w.2 + Pi.single i w.1)‖ ^ 2)
        refine (norm_mul_le_of_le (hb w) (norm_inner_le_norm _ _)).trans ?_
        --> ⊢ b w.1 * (‖χ w.1 * φ (w.2 + Pi.single i w.1)‖ * ‖φ w.2‖) ≤ …
        rw [norm_mul]
        --> ⊢ b w.1 * (‖χ w.1‖ * ‖φ (w.2 + Pi.single i w.1)‖ * ‖φ w.2‖) ≤ …
        linarith [mul_nonneg (mul_nonneg ((abs_nonneg _).trans (hb w)) (norm_nonneg (χ w.1))) (sq_nonneg (‖φ w.2‖ - ‖φ (w.2 + Pi.single i w.1)‖))]
      exact ⟨_, hasInt (dom a.1 (mf.mul (Continuous.measurable (by fun_prop))).aestronglyMeasurable l),
        (norm_integral_le_of_norm_le a.1 (ae_of_all _ l)).trans (by rw [a.2]; /-> ⊢ 1 / 2 * (y * 1 + y * 1) ≤ y -/ linarith)⟩
    have mu0 : Measurable fun w : Space × Cfg N => u 0 (w.2 i) := g.mu.comp (f := fun w : Space × Cfg N => (0, w.2 i)) (by fun_prop)
    obtain ⟨c1, h1, l1⟩ := key (fun w => u w.1 (w.2 i) - u 0 (w.2 i)) ω Y
      ((g.mu.comp (f := fun w : Space × Cfg N => (w.1, w.2 i)) (by fun_prop)).sub mu0) (fun _ => hω _ _) hY
    --> c1 : ℝ;  h1 : HasInt (fun w => (u w.1 (w.2 i) - u 0 (w.2 i)) * J w) c1;  l1 : |c1| ≤ Y
    obtain ⟨c2, h2, -⟩ := key _ (fun _ => C) _ mu0 (fun _ => hC _ _) (hasInt (iχ.norm.const_mul C))
    --> c2 : ℝ;  h2 : HasInt (fun w => u 0 (w.2 i) * J w) c2
    refine ⟨_, ((hasInt i1).sub ((h1.add h2).mul 2)).congr (fun w => by simp only [J]; ring) rfl, ?_⟩
    --> ⊢ (∫ (x : Space × Cfg N), Z x.1 (x.2 i) (x.2 i) * ‖φ x.2‖ ^ 2) - 2 * (c1 + c2) ≤ …
    have := ((hasInt i1).snd.sub (h2.snd.mul 2)).le ((((hT i).mul α).add (n1.mul (β + η))).add ((hD i).mul (C ^ 2 / η))) fun P => by
      --> P : Cfg N
      --> ⊢ (∫ (x : Space), Z (x, P).1 ((x, P).2 i) ((x, P).2 i) * ‖φ (x, P).2‖ ^ 2) - 2 * ∫ (x : Space), u 0 ((x, P).2 i) * J (x, P) ≤ α * (‖P i‖ ^ 2 * ‖φ P‖ ^ 2) + (β + η) * ‖φ P‖ ^ 2 + C ^ 2 / η * ‖(∫ (k : Space), χ k * φ (P + Pi.single i k)) - φ P‖ ^ 2
      have i3 : Integrable fun k => χ k * φ (P + Pi.single i k) :=
        iχ.mul_bdd (Continuous.aestronglyMeasurable (by fun_prop)) (ae_of_all _ fun k => φ.norm_le_seminorm ℝ _)
      simp only [integral_mul_const, integral_const_mul, (ht _).2, J, ← real_inner_comm _ (φ P), integral_inner i3]
      --> ⊢ t (P i) * ‖φ P‖ ^ 2 - 2 * (u 0 (P i) * ⟪φ P, ∫ (x : Space), χ x * φ (P + Pi.single i x)⟫) ≤ … + C ^ 2 / η * ‖(∫ (x : Space), χ x * φ (P + Pi.single i x)) - φ P‖ ^ 2
      generalize ∫ k, χ k * φ (P + Pi.single i k) = F
      --> F : ℂ  ⊢ t (P i) * ‖φ P‖ ^ 2 - 2 * (u 0 (P i) * ⟪φ P, F⟫) ≤ … + C ^ 2 / η * ‖F - φ P‖ ^ 2
      have a : |u 0 (P i) * ⟪φ P, F - φ P⟫| ≤ C * (‖φ P‖ * ‖F - φ P‖) := by
        rw [← Real.norm_eq_abs]; /-> ⊢ ‖u 0 (P i) * ⟪φ P, F - φ P⟫‖ ≤ C * (‖φ P‖ * ‖F - φ P‖) -/ exact norm_mul_le_of_le (hC 0 (P i)) (norm_inner_le_norm _ _)
      rw [inner_sub_right, real_inner_self_eq_norm_sq] at a
      --> a : |u 0 (P i) * (⟪φ P, F⟫ - ‖φ P‖ ^ 2)| ≤ C * (‖φ P‖ * ‖F - φ P‖)
      have b : 0 ≤ (η * ‖φ P‖ - C * ‖F - φ P‖) ^ 2 / η := by positivity
      have c : (η * ‖φ P‖ - C * ‖F - φ P‖) ^ 2 / η = η * ‖φ P‖ ^ 2 - 2 * C * (‖φ P‖ * ‖F - φ P‖) + C ^ 2 / η * ‖F - φ P‖ ^ 2 := by
        field_simp; /-> ⊢ (η * ‖φ P‖ - C * ‖F - φ P‖) ^ 2 = η * ‖φ P‖ * (η * ‖φ P‖ - C * ‖F - φ P‖ * 2) + C ^ 2 * ‖F - φ P‖ ^ 2 -/ ring
      linarith [abs_le.1 a, mul_le_mul_of_nonneg_right (lt (P i)) (sq_nonneg ‖φ P‖)]
    --> this : (∫ (x : Space × Cfg N), Z x.1 (x.2 i) (x.2 i) * ‖φ x.2‖ ^ 2) - 2 * c2 ≤ α * T i + (β + η) * 1 + C ^ 2 / η * D i
    linarith [abs_le.1 l1]
  choose c hc lc using one
  --> c : Fin N → ℝ
  --> hc : ∀ (i : Fin N), HasInt (fun w => Z w.1 (w.2 i) (w.2 i) * ‖φ w.2‖ ^ 2 - 2 * (u w.1 (w.2 i) * ⟪χ w.1 * φ (w.2 + Pi.single i w.1), φ w.2⟫)) (c i)
  --> lc : ∀ (i : Fin N), c i ≤ α * T i + β + 2 * Y + η + C ^ 2 / η * D i
  have row : ∀ i, HasInt (fun w : Space × Cfg N => ∑ j, if i = j then 0 else pf φ i j Z w) (∑ j, I Z i j) := fun i =>
    HasInt.sum _ fun j _ => by
      --> i j : Fin N;  x✝ : j ∈ univ  ⊢ HasInt (fun w => if i = j then 0 else pf (⇑φ) i j Z w) (I Z i j)
      by_cases h : i = j
      --> h : i = j
      · simp [I, h, HasInt]
      --> h : ¬i = j
      · simpa [I, h] using bZ.int φ h
  have := ((HasInt.sum univ fun i _ => ((row i).add (hc i)).comp (shear (meas_single i).neg)).add ((hX.prod n1).mul z)).nonneg fun w => by
    --> w : Space × Cfg N  ⊢ (long)
    refine (g.psd w.1 N (fun i => w.2 i - w.1) (fun i => φ (w.2 - Pi.single i w.1)) (χ w.1 * φ w.2)).trans_eq ?_
    rw [norm_mul, mul_pow, mul_sum, ← sum_sub_distrib]
    congr 1; refine sum_congr rfl fun i _ => ?_
    --> i : Fin N;  x✝ : i ∈ univ  ⊢ (long)
    simp only [pf, dd, Pi.neg_apply, ← sub_eq_add_neg, sub_add_cancel, Pi.sub_apply, Pi.single_eq_same, sub_add_sub_cancel]
    rw [← add_sub_assoc, ← sum_erase_add _ _ (mem_univ i), ← sum_erase_add _ _ (mem_univ i), if_pos rfl, add_zero, real_inner_self_eq_norm_sq]
    congr 2; refine sum_congr rfl fun j hj => ?_
    --> j : Fin N;  hj : j ∈ univ.erase i
    --> ⊢ Z w.1 (w.2 j - w.1) (w.2 i - w.1) * ⟪φ (w.2 - Pi.single j w.1), φ (w.2 - Pi.single i w.1)⟫ = if i = j then 0 else Z w.1 (w.2 j - Pi.single i w.1 j - w.1) (w.2 i - w.1) * ⟪φ (w.2 - Pi.single j w.1), φ (w.2 - Pi.single i w.1)⟫
    have := ne_of_mem_erase hj
    --> this : j ≠ i
    simp only [this.symm, if_false, Pi.single_eq_of_ne this, sub_zero]
  --> this : 0 ≤ ∑ i, (∑ j, I Z i j + c i) + z * (X * 1)
  rw [sum_add_distrib] at this
  --> this : 0 ≤ ∑ x, ∑ j, I Z x j + ∑ x, c x + z * (X * 1)
  linarith [sum_le_sum fun i (_ : i ∈ univ) => lc i]
end CB
end

noncomputable section
namespace CB
open MeasureTheory Filter Topology Finset
open scoped RealInnerProductSpace ComplexConjugate Real

/-! ### Integrals over space with axial symmetry -/
def tv (x : Space) : ℂ := ⟨x 0, x 1⟩
def mk (w : ℂ) (z : ℝ) : Space := !₂[w.re, w.im, z]
@[simp] lemma tv_mk (w z) : tv (mk w z) = w := rfl
@[simp] lemma mk_two (w z) : mk w z 2 = z := rfl
@[simp] lemma mk_tv (x : Space) : mk (tv x) (x 2) = x := by ext i; /-> i : Fin 3  ⊢ (mk (tv x) (x.ofLp 2)).ofLp i = x.ofLp i -/ fin_cases i <;> rfl
@[simp] lemma tv_add (x y) : tv (x + y) = tv x + tv y := rfl
@[simp] lemma tv_neg (x) : tv (-x) = -tv x := rfl
@[fun_prop] lemma cont_tv : Continuous tv := by unfold tv; simp only [Complex.mk_eq_add_mul_I]; fun_prop
@[fun_prop] lemma meas_tv : Measurable tv := cont_tv.measurable
lemma cont_mk : Continuous fun w : ℂ × ℝ => mk w.1 w.2 := by unfold mk; /-> ⊢ Continuous fun w => !₂[w.1.re, w.1.im, w.2] -/ fun_prop
@[fun_prop] lemma meas_mk {α} [MeasurableSpace α] {f : α → ℂ} {g : α → ℝ} (a : Measurable f) (b : Measurable g) :
    Measurable fun x => mk (f x) (g x) := cont_mk.measurable.comp (a.prodMk b)
lemma inner_tv (x y : Space) : ⟪x, y⟫ = (tv x * conj (tv y)).re + x 2 * y 2 := by
  simp [PiLp.inner_apply, Fin.sum_univ_three, tv]; /-> ⊢ y.ofLp 0 * x.ofLp 0 + y.ofLp 1 * x.ofLp 1 + y.ofLp 2 * x.ofLp 2 = x.ofLp 0 * y.ofLp 0 + x.ofLp 1 * y.ofLp 1 + x.ofLp 2 * y.ofLp 2 -/ ring
lemma norm_tv (x : Space) : ‖x‖ ^ 2 = ‖tv x‖ ^ 2 + x 2 ^ 2 := by
  rw [← real_inner_self_eq_norm_sq, inner_tv, Complex.mul_conj']; norm_cast; ring
lemma abs_two (x : Space) : |x 2| ≤ ‖x‖ := PiLp.norm_apply_le x 2

lemma mp_mk : MeasurePreserving fun w : ℝ × ℂ => mk w.2 w.1 := by
  have := (PiLp.volume_preserving_toLp (Fin 3)).comp ((volume_preserving_piFinSuccAbove (fun _ : Fin 3 => ℝ) 2).symm.comp
    ((MeasurePreserving.id volume).prod Complex.volume_preserving_equiv_pi))
  --> this : MeasurePreserving (WithLp.toLp 2 ∘ ⇑(MeasurableEquiv.piFinSuccAbove (fun x => ℝ) 2).symm ∘ Prod.map id ⇑Complex.measurableEquivPi) (volume.prod volume) volume
  convert! this using 1
  --> ⊢ (fun w => mk w.2 w.1) = WithLp.toLp 2 ∘ ⇑(MeasurableEquiv.piFinSuccAbove (fun x => ℝ) 2).symm ∘ Prod.map id ⇑Complex.measurableEquivPi
  ext w i; /-> w : ℝ × ℂ;  i : Fin 3  ⊢ (mk w.2 w.1).ofLp i = ((WithLp.toLp 2 ∘ …) w).ofLp i -/ fin_cases i <;> rfl

lemma ae_tv : ∀ᵐ x : Space, tv x ≠ 0 := by
  rw [← mp_mk.map_eq]; refine (ae_map_iff mp_mk.measurable.aemeasurable (meas_tv (measurableSet_singleton 0)).compl).2 ?_
  --> ⊢ ∀ᵐ (x : ℝ × ℂ), mk x.2 x.1 ∉ tv ⁻¹' {0}
  exact (Measure.quasiMeasurePreserving_snd (μ := (volume : Measure ℝ))).ae (Measure.ae_ne (volume : Measure ℂ) 0)

def cone : Set (ℝ × ℝ) := {w | |w.1| < w.2}
lemma meas_cone : MeasurableSet cone := measurableSet_lt (by fun_prop) (by fun_prop)

lemma map_cone : volume.map (fun x : Space => (x 2, ‖x‖)) = (volume.restrict cone).withDensity fun w => .ofReal (2 * π * w.2) := by
  refine Measure.ext_of_lintegral _ fun f hf => ?_
  --> f : (fun x => ℝ) 2 × ℝ → ENNReal;  hf : Measurable f
  --> ⊢ ∫⁻ (a : (fun x => ℝ) 2 × ℝ), f a ∂… = ∫⁻ (a : (fun x => ℝ) 2 × ℝ), f a ∂…
  rw [lintegral_map hf (by fun_prop), lintegral_withDensity_eq_lintegral_mul _ (by fun_prop) hf, ← lintegral_indicator meas_cone,
    ← mp_mk.lintegral_comp (by fun_prop), Measure.volume_eq_prod, Measure.volume_eq_prod, lintegral_prod _ (by fun_prop),
    lintegral_prod _ (Measurable.indicator (by fun_prop) meas_cone).aemeasurable]
  --> ⊢ ∫⁻ (x : ℝ) (y : ℂ), f ((mk (x, y).2 (x, y).1).ofLp 2, ‖mk (x, y).2 (x, y).1‖) = ∫⁻ (x : ℝ), ∫⁻ (y : ℝ), cone.indicator ((fun w => ENNReal.ofReal (2 * π * w.2)) * f) (x, y) ∂volume ∂volume
  refine lintegral_congr fun z => ?_
  --> z : ℝ
  --> ⊢ ∫⁻ (y : ℂ), f ((mk (z, y).2 (z, y).1).ofLp 2, ‖mk (z, y).2 (z, y).1‖) = ∫⁻ (y : ℝ), cone.indicator … (z, y) ∂volume
  have e : ∀ w, ‖mk w z‖ = √(‖w‖ ^ 2 + z ^ 2) := fun w => by rw [← Real.sqrt_sq (norm_nonneg (mk w z)), norm_tv]; /-> w : ℂ  ⊢ √(‖tv (mk w z)‖ ^ 2 + (mk w z).ofLp 2 ^ 2) = √(‖w‖ ^ 2 + z ^ 2) -/ rfl
  have im : (fun s => √(s ^ 2 + z ^ 2)) '' Set.Ioi 0 = Set.Ioi |z| := by
    ext r; constructor
    --> r : ℝ  ⊢ r ∈ (fun s => √(s ^ 2 + z ^ 2)) '' Set.Ioi 0 → r ∈ Set.Ioi |z|
    · rintro ⟨s, hs : 0 < s, rfl⟩; /-> s : ℝ;  hs : 0 < s  ⊢ (fun s => √(s ^ 2 + z ^ 2)) s ∈ Set.Ioi |z| -/ exact Real.lt_sqrt_of_sq_lt (by rw [sq_abs]; /-> ⊢ z ^ 2 < s ^ 2 + z ^ 2 -/ nlinarith)
    --> r : ℝ  ⊢ r ∈ Set.Ioi |z| → r ∈ (fun s => √(s ^ 2 + z ^ 2)) '' Set.Ioi 0
    · intro (h : |z| < r)
      --> h : |z| < r
      have : 0 < r ^ 2 - z ^ 2 := by nlinarith [sq_abs z, abs_nonneg z]
      exact ⟨√(r ^ 2 - z ^ 2), Real.sqrt_pos.2 this, by simp [Real.sq_sqrt this.le, (abs_nonneg z).trans h.le]⟩
  trans ∫⁻ r in Set.Ioi |z|, .ofReal (2 * π * r) * f (z, r)
  swap
  --> ⊢ ∫⁻ (r : ℝ) in Set.Ioi |z|, ENNReal.ofReal (2 * π * r) * f (z, r) = …
  · rw [← lintegral_indicator measurableSet_Ioi]; /-> ⊢ ∫⁻ (a : ℝ), (Set.Ioi |z|).indicator (fun r => …) a = … -/ rfl
  --> ⊢ … = ∫⁻ (r : ℝ) in Set.Ioi |z|, ENNReal.ofReal (2 * π * r) * f (z, r)
  rw [← im, lintegral_image_eq_lintegral_abs_deriv_mul (f' := fun s => s / √(s ^ 2 + z ^ 2)) measurableSet_Ioi, ← Complex.lintegral_comp_polarCoord_symm]
  --> ⊢ ∫⁻ (p : ℝ × ℝ) in polarCoord.target, ENNReal.ofReal p.1 • f ((mk (z, ↑Complex.polarCoord.symm p).2 (z, ↑Complex.polarCoord.symm p).1).ofLp 2, ‖mk (z, ↑Complex.polarCoord.symm p).2 (z, ↑Complex.polarCoord.symm p).1‖) = ∫⁻ (x : ℝ) in Set.Ioi 0, ENNReal.ofReal |x / √(x ^ 2 + z ^ 2)| * (ENNReal.ofReal (2 * π * √(x ^ 2 + z ^ 2)) * f (z, √(x ^ 2 + z ^ 2)))
  · simp only [e, mk_two, Complex.norm_polarCoord_symm, sq_abs, polarCoord_target, smul_eq_mul]
    --> ⊢ ∫⁻ (p : ℝ × ℝ) in Set.Ioi 0 ×ˢ Set.Ioo (-π) π, ENNReal.ofReal p.1 * f (z, √(p.1 ^ 2 + z ^ 2)) = …
    rw [Measure.volume_eq_prod, ← Measure.prod_restrict, lintegral_prod _ (by fun_prop)]
    --> ⊢ ∫⁻ (x : ℝ) in Set.Ioi 0, ∫⁻ (y : ℝ) in Set.Ioo (-π) π, ENNReal.ofReal (x, y).1 * f (z, √((x, y).1 ^ 2 + z ^ 2)) = …
    refine setLIntegral_congr_fun measurableSet_Ioi fun s (hs : 0 < s) => ?_
    --> s : ℝ;  hs : 0 < s
    --> ⊢ ∫⁻ (y : ℝ) in Set.Ioo (-π) π, ENNReal.ofReal (s, y).1 * f (z, √((s, y).1 ^ 2 + z ^ 2)) = ENNReal.ofReal |s / √(s ^ 2 + z ^ 2)| * (ENNReal.ofReal (2 * π * √(s ^ 2 + z ^ 2)) * f (z, √(s ^ 2 + z ^ 2)))
    simp only [lintegral_const, Measure.restrict_apply_univ, Real.volume_Ioo]
    --> ⊢ ENNReal.ofReal s * f (z, √(s ^ 2 + z ^ 2)) * ENNReal.ofReal (π - -π) = …
    rw [mul_right_comm, ← mul_assoc, ← ENNReal.ofReal_mul hs.le, ← ENNReal.ofReal_mul (abs_nonneg _), abs_of_pos (by positivity)]
    --> ⊢ ENNReal.ofReal (s * (π - -π)) * f (z, √(s ^ 2 + z ^ 2)) = ENNReal.ofReal (s / √(s ^ 2 + z ^ 2) * (2 * π * √(s ^ 2 + z ^ 2))) * f (z, √(s ^ 2 + z ^ 2))
    congr 2; field_simp; /-> ⊢ 1 - -1 = 2 -/ ring
  --> ⊢ ∀ x ∈ Set.Ioi 0, HasDerivWithinAt (fun s => √(s ^ 2 + z ^ 2)) (x / √(x ^ 2 + z ^ 2)) (Set.Ioi 0) x
  · intro s (hs : 0 < s)
    --> s : ℝ;  hs : 0 < s
    --> ⊢ HasDerivWithinAt (fun s => √(s ^ 2 + z ^ 2)) (s / √(s ^ 2 + z ^ 2)) (Set.Ioi 0) s
    exact ((((hasDerivAt_pow 2 s).add_const (z ^ 2)).sqrt (by positivity)).congr_deriv (by simp; field_simp)).hasDerivWithinAt
  --> ⊢ Set.InjOn (fun s => √(s ^ 2 + z ^ 2)) (Set.Ioi 0)
  · exact StrictMonoOn.injOn fun s (hs : 0 < s) t _ h => Real.sqrt_lt_sqrt (by positivity) (by nlinarith)

lemma hasInt_cone (f : ℝ × ℝ → ℂ) (hf : Measurable f) (h : IntegrableOn (fun w => (2 * π * w.2) • f w) cone) :
    HasInt (fun x : Space => f (x 2, ‖x‖)) (∫ w in cone, (2 * π * w.2) • f w) := by
  have e : Set.EqOn (fun w => (2 * π * w.2) • f w) (fun w => (ENNReal.ofReal (2 * π * w.2)).toReal • f w) cone := fun w hw => by
    --> w : ℝ × ℝ;  hw : w ∈ cone
    --> ⊢ (fun w => (2 * π * w.2) • f w) w = (fun w => (ENNReal.ofReal (2 * π * w.2)).toReal • f w) w
    have := (abs_nonneg w.1).trans_lt (show |w.1| < w.2 from hw)
    --> this : 0 < w.2
    simp only; /-> ⊢ (2 * π * w.2) • f w = (ENNReal.ofReal (2 * π * w.2)).toReal • f w -/ rw [ENNReal.toReal_ofReal (by positivity)]
  have m : AEMeasurable fun x : Space => (x 2, ‖x‖) := by fun_prop
  constructor
  --> ⊢ Integrable (fun x => f (x.ofLp 2, ‖x‖)) volume
  · refine (integrable_map_measure hf.aestronglyMeasurable m).1 ?_
    --> ⊢ Integrable f (Measure.map (fun x => (x.ofLp 2, ‖x‖)) volume)
    rw [map_cone, integrable_withDensity_iff_integrable_smul' (by fun_prop) (ae_of_all _ fun _ => ENNReal.ofReal_lt_top)]
    --> ⊢ Integrable (fun x => (ENNReal.ofReal (2 * π * x.2)).toReal • f x) (volume.restrict cone)
    exact h.congr_fun e meas_cone
  --> ⊢ ∫ (x : Space), (fun x => f (x.ofLp 2, ‖x‖)) x = ∫ (w : ℝ × ℝ) in cone, (2 * π * w.2) • f w
  · rw [← integral_map m hf.aestronglyMeasurable, map_cone,
      integral_withDensity_eq_integral_toReal_smul (by fun_prop) (ae_of_all _ fun _ => ENNReal.ofReal_lt_top), setIntegral_congr_fun meas_cone e]

/-- Coordinates on the cone in which an integrand separates. -/
lemma separate (f : ℝ × ℝ → ℂ) (hf : Measurable f) {s t : Set ℝ} (ms : MeasurableSet s) (mt : MeasurableSet t)
    (T : ℝ × ℝ → ℝ × ℝ) (J : ℝ × ℝ → ℝ) (hT : Set.BijOn T (s ×ˢ t) cone)
    (dT : ∀ w, ∃ L : ℝ × ℝ →L[ℝ] ℝ × ℝ, HasFDerivAt T L w ∧ (L (1, 0)).1 * (L (0, 1)).2 - (L (0, 1)).1 * (L (1, 0)).2 = J w)
    {g h : ℝ → ℂ} (ig : IntegrableOn g s) (ih : IntegrableOn h t)
    (e : ∀ a ∈ s, ∀ b ∈ t, |J (a, b)| • (2 * π * (T (a, b)).2) • f (T (a, b)) = g a * h b) :
    HasInt (fun x : Space => f (x 2, ‖x‖)) ((∫ a in s, g a) * ∫ b in t, h b) := by
  choose L dL hL using dT
  --> L : ℝ × ℝ → ℝ × ℝ →L[ℝ] ℝ × ℝ;  dL : ∀ (w : ℝ × ℝ), HasFDerivAt T (L w) w
  --> hL : ∀ (w : ℝ × ℝ), ((L w) (1, 0)).1 * ((L w) (0, 1)).2 - ((L w) (0, 1)).1 * ((L w) (1, 0)).2 = J w
  have det : ∀ w, (L w).det = J w := fun w => by
    --> w : ℝ × ℝ  ⊢ (L w).det = J w
    rw [ContinuousLinearMap.det, ← LinearMap.det_toMatrix (Module.Basis.finTwoProd ℝ), Matrix.det_fin_two, ← hL]
    simp [LinearMap.toMatrix_apply]
  have e' : Set.EqOn (fun w => |(L w).det| • (2 * π * (T w).2) • f (T w)) (fun w => g w.1 * h w.2) (s ×ˢ t) := fun w hw => by
    --> w : ℝ × ℝ;  hw : w ∈ s ×ˢ t
    --> ⊢ (fun w => |(L w).det| • (2 * π * (T w).2) • f (T w)) w = (fun w => g w.1 * h w.2) w
    simp only [det]; /-> ⊢ |J w| • (2 * π * (T w).2) • f (T w) = g w.1 * h w.2 -/ exact e _ hw.1 _ hw.2
  refine (hasInt_cone f hf ?_).congr (fun _ => rfl) ?_ <;> rw [← hT.image_eq]
  --> ⊢ IntegrableOn (fun w => (2 * π * w.2) • f w) (T '' s ×ˢ t) volume
  · rw [integrableOn_image_iff_integrableOn_abs_det_fderiv_smul volume (ms.prod mt) (fun w _ => (dL w).hasFDerivWithinAt) hT.injOn]
    --> ⊢ IntegrableOn (fun x => |(L x).det| • (2 * π * (T x).2) • f (T x)) (s ×ˢ t) volume
    refine IntegrableOn.congr_fun ?_ e'.symm (ms.prod mt)
    --> ⊢ IntegrableOn (fun w => g w.1 * h w.2) (s ×ˢ t) volume
    rw [IntegrableOn, Measure.volume_eq_prod, ← Measure.prod_restrict]; /-> ⊢ Integrable (fun w => g w.1 * h w.2) ((volume.restrict s).prod (volume.restrict t)) -/ exact ig.mul_prod ih
  --> ⊢ ∫ (w : ℝ × ℝ) in T '' s ×ˢ t, (2 * π * w.2) • f w = (∫ (a : ℝ) in s, g a) * ∫ (b : ℝ) in t, h b
  · rw [integral_image_eq_integral_abs_det_fderiv_smul volume (ms.prod mt) (fun w _ => (dL w).hasFDerivWithinAt) hT.injOn,
      setIntegral_congr_fun (ms.prod mt) e', Measure.volume_eq_prod, setIntegral_prod_mul]

lemma gammaC {a : ℂ} (h : 0 < a.re) (n : ℕ) : IntegrableOn (fun x : ℝ => (x : ℂ) ^ n * Complex.exp (-a * x)) (Set.Ioi 0) ∧
    ∫ x : ℝ in Set.Ioi 0, (x : ℂ) ^ n * Complex.exp (-a * x) = n.factorial / a ^ (n + 1) := by
  have a0 : a ≠ 0 := by rintro rfl; /-> h : 0 < Complex.re 0  ⊢ False -/ simp at h
  have i : ∀ n : ℕ, IntegrableOn (fun x : ℝ => (x : ℂ) ^ n * Complex.exp (-a * x)) (Set.Ioi 0) := fun n => by
    --> ⊢ IntegrableOn (fun x => ↑x ^ n * Complex.exp (-a * ↑x)) (Set.Ioi 0) volume
    refine (integrableOn_rpow_mul_exp_neg_mul_rpow (s := n) (by linarith [n.cast_nonneg (α := ℝ)]) one_pos h).norm.mono' (by fun_prop) (ae_of_all _ fun x => ?_)
    --> x : ℝ  ⊢ ‖↑x ^ n * Complex.exp (-a * ↑x)‖ ≤ ‖x ^ ↑n * rexp (-a.re * x ^ 1)‖
    simp [Complex.norm_exp]
  refine ⟨i n, ?_⟩
  --> ⊢ ∫ (x : ℝ) in Set.Ioi 0, ↑x ^ n * Complex.exp (-a * ↑x) = ↑n.factorial / a ^ (n + 1)
  induction n with
  --> ⊢ ∫ (x : ℝ) in Set.Ioi 0, ↑x ^ 0 * Complex.exp (-a * ↑x) = ↑(Nat.factorial 0) / a ^ (0 + 1)
  | zero => simpa [div_neg, neg_div] using integral_exp_mul_complex_Ioi (a := -a) (by simpa) 0
  | succ n ih =>
    --> ih : ∫ (x : ℝ) in Set.Ioi 0, ↑x ^ n * Complex.exp (-a * ↑x) = ↑n.factorial / a ^ (n + 1)
    --> ⊢ ∫ (x : ℝ) in Set.Ioi 0, ↑x ^ (n + 1) * Complex.exp (-a * ↑x) = ↑(n + 1).factorial / a ^ (n + 1 + 1)
    have d : ∀ x : ℝ, HasDerivAt (fun x : ℝ => (x : ℂ) ^ (n + 1) * Complex.exp (-a * x))
        ((n + 1) * (x ^ n * Complex.exp (-a * x)) - a * (x ^ (n + 1) * Complex.exp (-a * x))) x := fun x =>
      (((hasDerivAt_pow (n + 1) (x : ℂ)).mul ((hasDerivAt_id (x : ℂ)).const_mul (-a)).cexp).comp_ofReal).congr_deriv (by simp; /-> x : ℝ  ⊢ (↑n + 1) * ↑x ^ n * Complex.exp (-(a * ↑x)) + -(↑x ^ (n + 1) * (Complex.exp (-(a * ↑x)) * a)) = (↑n + 1) * (↑x ^ n * Complex.exp (-(a * ↑x))) - a * (↑x ^ (n + 1) * Complex.exp (-(a * ↑x))) -/ ring)
    have j := ((i n).const_mul (n + 1)).sub ((i (n + 1)).const_mul a)
    --> j : Integrable ((fun x => (↑n + 1) * (↑x ^ n * Complex.exp (-a * ↑x))) - fun x => a * (↑x ^ (n + 1) * Complex.exp (-a * ↑x))) (volume.restrict (Set.Ioi 0))
    have := integral_Ioi_of_hasDerivAt_of_tendsto' (fun x _ => d x) j (tendsto_zero_of_hasDerivAt_of_integrableOn_Ioi (fun x _ => d x) j (i _))
    --> this : ∫ (x : ℝ) in Set.Ioi 0, (↑n + 1) * (↑x ^ n * Complex.exp (-a * ↑x)) - a * (↑x ^ (n + 1) * Complex.exp (-a * ↑x)) = 0 - ↑0 ^ (n + 1) * Complex.exp (-a * ↑0)
    rw [integral_sub ((i n).const_mul _) ((i _).const_mul _), integral_const_mul, integral_const_mul, ih] at this
    --> this : (↑n + 1) * (↑n.factorial / a ^ (n + 1)) - a * ∫ (a_1 : ℝ) in Set.Ioi 0, ↑a_1 ^ (n + 1) * Complex.exp (-a * ↑a_1) ∂volume = …
    apply mul_left_cancel₀ a0
    --> ⊢ a * ∫ (x : ℝ) in Set.Ioi 0, ↑x ^ (n + 1) * Complex.exp (-a * ↑x) = a * (↑(n + 1).factorial / a ^ (n + 1 + 1))
    rw [← sub_eq_zero.1 (this.trans (by simp)), Nat.factorial_succ]; push_cast; field_simp; /-> ⊢ ↑n.factorial * a ^ (n + 1 + 1) = ↑n.factorial * a ^ (n + 1) * a -/ ring

/-- The weight of every Fourier integral. -/
def wt (κ k : ℝ) (x : Space) : ℂ := ph (-(k * x 2)) * (Real.exp (-κ * ‖x‖) / ‖x‖ : ℝ)

lemma parabolic {κ : ℝ} (h : 0 < κ) (k : ℝ) (a b : ℕ) :
    HasInt (fun x : Space => wt κ k x * (((‖x‖ + x 2 : ℂ) / 2) ^ a * ((‖x‖ - x 2 : ℂ) / 2) ^ b))
      (4 * π * (a.factorial / (κ + k * Complex.I) ^ (a + 1)) * (b.factorial / (κ - k * Complex.I) ^ (b + 1))) := by
  have g1 := gammaC (a := κ + k * Complex.I) (by simpa) a
  --> g1 : IntegrableOn (fun x => ↑x ^ a * Complex.exp (-(↑κ + ↑k * Complex.I) * ↑x)) (Set.Ioi 0) volume ∧ ∫ (x : ℝ) in Set.Ioi 0, ↑x ^ a * Complex.exp (-(↑κ + ↑k * Complex.I) * ↑x) = ↑a.factorial / (↑κ + ↑k * Complex.I) ^ (a + 1)
  have g2 := gammaC (a := κ - k * Complex.I) (by simpa) b
  --> g2 : IntegrableOn (fun x => ↑x ^ b * Complex.exp (-(↑κ - ↑k * Complex.I) * ↑x)) (Set.Ioi 0) volume ∧ ∫ (x : ℝ) in Set.Ioi 0, ↑x ^ b * Complex.exp (-(↑κ - ↑k * Complex.I) * ↑x) = ↑b.factorial / (↑κ - ↑k * Complex.I) ^ (b + 1)
  rw [← g1.2, ← g2.2, ← integral_const_mul (4 * π : ℂ)]
  --> ⊢ HasInt … ((∫ (a_1 : ℝ) in Set.Ioi 0, 4 * ↑π * (↑a_1 ^ a * Complex.exp (-(↑κ + ↑k * Complex.I) * ↑a_1))) * ∫ (x : ℝ) in Set.Ioi 0, ↑x ^ b * Complex.exp (-(↑κ - ↑k * Complex.I) * ↑x))
  refine separate (fun w => ph (-(k * w.1)) * (Real.exp (-κ * w.2) / w.2 : ℝ) * (((w.2 + w.1 : ℂ) / 2) ^ a * ((w.2 - w.1 : ℂ) / 2) ^ b))
    (by fun_prop) measurableSet_Ioi measurableSet_Ioi (fun w => (w.1 - w.2, w.1 + w.2)) (fun _ => 2) ⟨?_, ?_, ?_⟩
    (fun w => ⟨_, (hasFDerivAt_fst.sub hasFDerivAt_snd).prodMk (hasFDerivAt_fst.add hasFDerivAt_snd), by simp; norm_num⟩) (g1.1.const_mul _) g2.1 ?_
  --> ⊢ Set.MapsTo (fun w => (w.1 - w.2, w.1 + w.2)) (Set.Ioi 0 ×ˢ Set.Ioi 0) cone
  · rintro w ⟨a : 0 < w.1, b : 0 < w.2⟩; simp only [cone, Set.mem_ofPred_eq]; /-> g1 : IntegrableOn (fun x => ↑x ^ a✝ * …) (Set.Ioi 0) volume ∧ ∫ (x : ℝ) in Set.Ioi 0, ↑x ^ a✝ * … = ↑a✝.factorial / (↑κ + ↑k * Complex.I) ^ (a✝ + 1);  g2 : IntegrableOn (fun x => ↑x ^ b✝ * …) (Set.Ioi 0) volume ∧ ∫ (x : ℝ) in Set.Ioi 0, ↑x ^ b✝ * … = ↑b✝.factorial / (↑κ - ↑k * Complex.I) ^ (b✝ + 1);  w : ℝ × ℝ;  a : 0 < w.1;  b : 0 < w.2  ⊢ |w.1 - w.2| < w.1 + w.2 -/ exact abs_lt.2 ⟨by linarith, by linarith⟩
  --> ⊢ Set.InjOn (fun w => (w.1 - w.2, w.1 + w.2)) (Set.Ioi 0 ×ˢ Set.Ioi 0)
  · intro v _ w _ e; simp only [Prod.mk.injEq] at e; /-> v : ℝ × ℝ;  a✝¹ : v ∈ Set.Ioi 0 ×ˢ Set.Ioi 0;  w : ℝ × ℝ;  a✝ : w ∈ Set.Ioi 0 ×ˢ Set.Ioi 0;  e : v.1 - v.2 = w.1 - w.2 ∧ v.1 + v.2 = w.1 + w.2  ⊢ v = w -/ ext <;> linarith
  --> ⊢ Set.SurjOn (fun w => (w.1 - w.2, w.1 + w.2)) (Set.Ioi 0 ×ˢ Set.Ioi 0) cone
  · intro w hw; have := abs_lt.1 (show |w.1| < w.2 from hw)
    --> w : ℝ × ℝ;  hw : w ∈ cone;  this : -w.2 < w.1 ∧ w.1 < w.2
    --> ⊢ w ∈ (fun w => (w.1 - w.2, w.1 + w.2)) '' Set.Ioi 0 ×ˢ Set.Ioi 0
    exact ⟨((w.2 + w.1) / 2, (w.2 - w.1) / 2), ⟨Set.mem_Ioi.2 (by dsimp only; linarith), Set.mem_Ioi.2 (by dsimp only; linarith)⟩, by ext <;> dsimp only <;> ring⟩
  · intro s (hs : 0 < s) t (ht : 0 < t)
    --> s : ℝ;  hs : 0 < s;  t : ℝ;  ht : 0 < t  ⊢ (long)
    have : (s + t : ℂ) ≠ 0 := by norm_cast; /-> ⊢ ¬s + t = 0 -/ positivity
    have e : ph (-(k * (s - t))) = Complex.exp (-(κ + k * Complex.I) * s) * Complex.exp (-(κ - k * Complex.I) * t) / Complex.exp (-κ * (s + t)) := by
      rw [← Complex.exp_add, ← Complex.exp_sub, ph]; congr 1; push_cast; /-> ⊢ -(↑k * (↑s - ↑t)) * Complex.I = -(↑κ + ↑k * Complex.I) * ↑s + -(↑κ - ↑k * Complex.I) * ↑t - -↑κ * (↑s + ↑t) -/ ring
    simp only [Complex.real_smul, e, _root_.abs_two]; push_cast
    --> ⊢ 2 * (2 * ↑π * (↑s + ↑t) * (Complex.exp (-(↑κ + ↑k * Complex.I) * ↑s) * Complex.exp (-(↑κ - ↑k * Complex.I) * ↑t) / Complex.exp (-↑κ * (↑s + ↑t)) * (Complex.exp (-↑κ * (↑s + ↑t)) / (↑s + ↑t)) * (((↑s + ↑t + (↑s - ↑t)) / 2) ^ a * ((↑s + ↑t - (↑s - ↑t)) / 2) ^ b))) = 4 * ↑π * (↑s ^ a * Complex.exp (-(↑κ + ↑k * Complex.I) * ↑s)) * (↑t ^ b * Complex.exp (-(↑κ - ↑k * Complex.I) * ↑t))
    rw [show (s + t + (s - t) : ℂ) / 2 = s by ring, show (s + t - (s - t) : ℂ) / 2 = t by ring]
    --> ⊢ 2 * (2 * ↑π * (↑s + ↑t) * (… * (↑s ^ a * ↑t ^ b))) = …
    field_simp; /-> ⊢ 2 ^ 2 * ↑s ^ a * ↑t ^ b = ↑s ^ a * ↑t ^ b * 4 -/ ring

lemma spherical (g h : ℝ → ℂ) (mg : Continuous g) (mh : Measurable h) (ih : IntegrableOn (fun r : ℝ => r ^ 2 * h r) (Set.Ioi 0)) :
    HasInt (fun x : Space => g (x 2 / ‖x‖) * h ‖x‖) (2 * π * (∫ a in (-1)..1, g a) * ∫ r : ℝ in Set.Ioi 0, r ^ 2 * h r) := by
  rw [intervalIntegral.integral_of_le (by norm_num), integral_Ioc_eq_integral_Ioo, ← integral_const_mul (2 * π : ℂ)]
  --> ⊢ HasInt … ((∫ (a : ℝ) in Set.Ioo (-1) 1, 2 * ↑π * g a ∂volume) * …)
  refine separate (fun w => g (w.1 / w.2) * h w.2) (by fun_prop) measurableSet_Ioo measurableSet_Ioi (fun w => (w.1 * w.2, w.2)) (fun w => w.2) ⟨?_, ?_, ?_⟩
    (fun w => ⟨_, (hasFDerivAt_fst.mul hasFDerivAt_snd).prodMk hasFDerivAt_snd, by simp⟩)
    ((mg.integrableOn_Icc.mono_set Set.Ioo_subset_Icc_self).const_mul _) ih ?_
  --> ⊢ Set.MapsTo (fun w => (w.1 * w.2, w.2)) (Set.Ioo (-1) 1 ×ˢ Set.Ioi 0) cone
  · rintro w ⟨⟨a, c⟩, b : 0 < w.2⟩; simp only [cone, Set.mem_ofPred_eq]; /-> w : ℝ × ℝ;  b : 0 < w.2;  a : -1 < w.1;  c : w.1 < 1  ⊢ |w.1 * w.2| < w.2 -/ exact abs_lt.2 ⟨by nlinarith, by nlinarith⟩
  --> ⊢ Set.InjOn (fun w => (w.1 * w.2, w.2)) (Set.Ioo (-1) 1 ×ˢ Set.Ioi 0)
  · rintro v _ w ⟨-, b : 0 < w.2⟩ e; simp only [Prod.mk.injEq] at e
    --> v : ℝ × ℝ;  a✝ : v ∈ Set.Ioo (-1) 1 ×ˢ Set.Ioi 0;  w : ℝ × ℝ;  b : 0 < w.2
    --> e : v.1 * v.2 = w.1 * w.2 ∧ v.2 = w.2  ⊢ v = w
    exact Prod.ext (mul_right_cancel₀ b.ne' (by rw [← e.1, e.2])) e.2
  --> ⊢ Set.SurjOn (fun w => (w.1 * w.2, w.2)) (Set.Ioo (-1) 1 ×ˢ Set.Ioi 0) cone
  · intro w hw; have := abs_lt.1 (show |w.1| < w.2 from hw)
    --> w : ℝ × ℝ;  hw : w ∈ cone;  this : -w.2 < w.1 ∧ w.1 < w.2
    --> ⊢ w ∈ (fun w => (w.1 * w.2, w.2)) '' Set.Ioo (-1) 1 ×ˢ Set.Ioi 0
    have p : 0 < w.2 := by linarith
    exact ⟨(w.1 / w.2, w.2), ⟨⟨(lt_div_iff₀ p).2 (by linarith), (div_lt_one p).2 this.2⟩, p⟩, by simp [p.ne']⟩
  --> ⊢ ∀ a ∈ Set.Ioo (-1) 1, ∀ b ∈ Set.Ioi 0, |(a, b).2| • (2 * π * ((a, b).1 * (a, b).2, (a, b).2).2) • (g (((a, b).1 * (a, b).2, (a, b).2).1 / ((a, b).1 * (a, b).2, (a, b).2).2) * h ((a, b).1 * (a, b).2, (a, b).2).2) = 2 * ↑π * g a * (↑b ^ 2 * h b)
  · intro s _ t (ht : 0 < t)
    --> s : ℝ;  a✝ : s ∈ Set.Ioo (-1) 1;  t : ℝ;  ht : 0 < t
    --> ⊢ |(s, t).2| • (2 * π * ((s, t).1 * (s, t).2, (s, t).2).2) • (g (((s, t).1 * (s, t).2, (s, t).2).1 / ((s, t).1 * (s, t).2, (s, t).2).2) * h ((s, t).1 * (s, t).2, (s, t).2).2) = 2 * ↑π * g s * (↑t ^ 2 * h t)
    simp only [Complex.real_smul, abs_of_pos ht, mul_div_cancel_right₀ _ ht.ne']; push_cast; /-> ⊢ ↑t * (2 * ↑π * ↑t * (g s * h t)) = 2 * ↑π * g s * (↑t ^ 2 * h t) -/ ring

/-- The numerator of the Fourier transform of `z ^ a * r ^ (j - a - 1) * exp (-κ r)`. -/
def En {K : Type*} [CommRing K] (n j a : ℕ) (κ k : K) : K :=
  ∑ s ∈ range (a + 1), ∑ t ∈ range (j - a + 1), (a.choose s : K) * (j - a).choose t * (-1) ^ (a - s) *
    (s + t).factorial * (j - (s + t)).factorial * (κ + k) ^ (n - (s + t)) * (κ - k) ^ (n - (j - (s + t)))

lemma master {κ : ℝ} (h : 0 < κ) (k : ℝ) {n j a : ℕ} (hj : j ≤ n) (ha : a ≤ j) :
    HasInt (fun x : Space => wt κ k x * ((x 2 : ℂ) ^ a * (‖x‖ : ℂ) ^ (j - a)))
      (4 * π / (κ ^ 2 + k ^ 2 : ℂ) ^ (n + 1) * En n j a (κ : ℂ) (k * Complex.I)) := by
  have p : (κ + k * Complex.I : ℂ) ≠ 0 := fun e => h.ne' (by simpa using congrArg Complex.re e)
  have q : (κ - k * Complex.I : ℂ) ≠ 0 := fun e => h.ne' (by simpa using congrArg Complex.re e)
  refine (HasInt.sum (range (a + 1)) fun s _ => HasInt.sum (range (j - a + 1)) fun t _ =>
    (parabolic h k (s + t) (j - (s + t))).mul ((a.choose s : ℂ) * (j - a).choose t * (-1) ^ (a - s))).congr (fun x => ?_) ?_
  --> x : Space
  --> ⊢ ∑ i ∈ range (a + 1), ∑ i_1 ∈ range (j - a + 1), ↑(a.choose i) * ↑((j - a).choose i_1) * (-1) ^ (a - i) * (wt κ k x * (((↑‖x‖ + ↑(x.ofLp 2)) / 2) ^ (i + i_1) * ((↑‖x‖ - ↑(x.ofLp 2)) / 2) ^ (j - (i + i_1)))) = …
  · generalize hu : (‖x‖ + x 2 : ℂ) / 2 = u
    --> u : ℂ;  hu : (↑‖x‖ + ↑(x.ofLp 2)) / 2 = u
    --> ⊢ ∑ i ∈ range (a + 1), ∑ i_1 ∈ range (j - a + 1), … * (wt κ k x * (u ^ (i + i_1) * …)) = …
    generalize hv : (‖x‖ - x 2 : ℂ) / 2 = v
    --> v : ℂ;  hv : (↑‖x‖ - ↑(x.ofLp 2)) / 2 = v
    --> ⊢ ∑ i ∈ range (a + 1), ∑ i_1 ∈ range (j - a + 1), … * (wt κ k x * (u ^ (i + i_1) * v ^ (j - (i + i_1)))) = …
    rw [show (x 2 : ℂ) = u + -1 * v by rw [← hu, ← hv]; ring, show (‖x‖ : ℂ) = u + v by rw [← hu, ← hv]; ring, add_pow, add_pow, sum_mul_sum]
    --> ⊢ … = wt κ k x * ∑ i ∈ range (a + 1), ∑ j_1 ∈ range (j - a + 1), u ^ i * (-1 * v) ^ (a - i) * ↑(a.choose i) * (u ^ j_1 * v ^ (j - a - j_1) * ↑((j - a).choose j_1))
    simp only [mul_sum]
    --> ⊢ … = ∑ x_1 ∈ range (a + 1), ∑ i ∈ range (j - a + 1), wt κ k x * (u ^ x_1 * (-1 * v) ^ (a - x_1) * ↑(a.choose x_1) * (u ^ i * v ^ (j - a - i) * ↑((j - a).choose i)))
    refine sum_congr rfl fun s hs => sum_congr rfl fun t ht => ?_
    --> s : ℕ;  hs : s ∈ range (a + 1);  t : ℕ;  ht : t ∈ range (j - a + 1)
    --> ⊢ ↑(a.choose s) * ↑((j - a).choose t) * (-1) ^ (a - s) * (wt κ k x * (u ^ (s + t) * v ^ (j - (s + t)))) = wt κ k x * (u ^ s * (-1 * v) ^ (a - s) * ↑(a.choose s) * (u ^ t * v ^ (j - a - t) * ↑((j - a).choose t)))
    rw [mem_range] at hs ht
    --> hs : s < a + 1;  ht : t < j - a + 1
    rw [show j - (s + t) = a - s + (j - a - t) by omega, mul_pow]; /-> ⊢ … * (wt κ k x * (u ^ (s + t) * v ^ (a - s + (j - a - t)))) = wt κ k x * (u ^ s * ((-1) ^ (a - s) * v ^ (a - s)) * ↑(a.choose s) * …) -/ ring
  --> ⊢ ∑ i ∈ range (a + 1), ∑ i_1 ∈ range (j - a + 1), ↑(a.choose i) * ↑((j - a).choose i_1) * (-1) ^ (a - i) * (4 * ↑π * (↑(i + i_1).factorial / (↑κ + ↑k * Complex.I) ^ (i + i_1 + 1)) * (↑(j - (i + i_1)).factorial / (↑κ - ↑k * Complex.I) ^ (j - (i + i_1) + 1))) = … * En n j a (↑κ) (↑k * Complex.I)
  · simp only [En, mul_sum]
    --> ⊢ … = ∑ x ∈ range (a + 1), ∑ i ∈ range (j - a + 1), … * (↑(a.choose x) * ↑((j - a).choose i) * (-1) ^ (a - x) * ↑(x + i).factorial * ↑(j - (x + i)).factorial * (↑κ + ↑k * Complex.I) ^ (n - (x + i)) * (↑κ - ↑k * Complex.I) ^ (n - (j - (x + i))))
    refine sum_congr rfl fun s hs => sum_congr rfl fun t ht => ?_
    --> s : ℕ;  hs : s ∈ range (a + 1);  t : ℕ;  ht : t ∈ range (j - a + 1)
    --> ⊢ ↑(a.choose s) * ↑((j - a).choose t) * (-1) ^ (a - s) * (4 * ↑π * (↑(s + t).factorial / (↑κ + ↑k * Complex.I) ^ (s + t + 1)) * (↑(j - (s + t)).factorial / (↑κ - ↑k * Complex.I) ^ (j - (s + t) + 1))) = … * (↑(a.choose s) * ↑((j - a).choose t) * (-1) ^ (a - s) * ↑(s + t).factorial * ↑(j - (s + t)).factorial * (↑κ + ↑k * Complex.I) ^ (n - (s + t)) * (↑κ - ↑k * Complex.I) ^ (n - (j - (s + t))))
    rw [mem_range] at hs ht
    --> hs : s < a + 1;  ht : t < j - a + 1
    rw [show (κ ^ 2 + k ^ 2 : ℂ) = (κ + k * Complex.I) * (κ - k * Complex.I) by linear_combination (k : ℂ) ^ 2 * Complex.I_sq, mul_pow]
    --> ⊢ … = 4 * ↑π / ((↑κ + ↑k * Complex.I) ^ (n + 1) * (↑κ - ↑k * Complex.I) ^ (n + 1)) * …
    generalize (κ + k * Complex.I : ℂ) = u at p ⊢
    --> u : ℂ;  p : u ≠ 0
    --> ⊢ … * (4 * ↑π * (↑(s + t).factorial / u ^ (s + t + 1)) * …) = 4 * ↑π / (u ^ (n + 1) * (↑κ - ↑k * Complex.I) ^ (n + 1)) * (… * u ^ (n - (s + t)) * …)
    generalize (κ - k * Complex.I : ℂ) = v at q ⊢
    --> v : ℂ;  q : v ≠ 0
    --> ⊢ … * (… * (↑(j - (s + t)).factorial / v ^ (j - (s + t) + 1))) = 4 * ↑π / (u ^ (n + 1) * v ^ (n + 1)) * (… * v ^ (n - (j - (s + t))))
    rw [pow_sub₀ u p (by omega : s + t ≤ n), pow_sub₀ v q (by omega : j - (s + t) ≤ n)]
    --> ⊢ … = … * (… * (u ^ n * (u ^ (s + t))⁻¹) * (v ^ n * (v ^ (j - (s + t)))⁻¹))
    field_simp; /-> ⊢ ↑(a.choose s) * ↑((j - a).choose t) * ↑(s + t).factorial * ↑(j - (s + t)).factorial * u ^ (n + 1) * v ^ (n + 1) * u ^ (s + t) * v ^ (j - (s + t)) = ↑(a.choose s) * ↑((j - a).choose t) * ↑(s + t).factorial * u ^ (s + t + 1) * ↑(j - (s + t)).factorial * v ^ (j - (s + t) + 1) * u ^ n * v ^ n -/ ring

/-- A map that keeps inner products is an isometry. -/
lemma isometry_of (f : Space → Space) (h : ∀ x y, ⟪f x, f y⟫ = ⟪x, y⟫) : ∃ R : Space ≃ₗᵢ[ℝ] Space, ∀ x, R x = f x := by
  let L : Space →ₗ[ℝ] Space := ⟨⟨f, fun x y => by
    --> x y : Space  ⊢ f (x + y) = f x + f y
    rw [← sub_eq_zero, ← inner_self_eq_zero (𝕜 := ℝ)]
    --> ⊢ ⟪f (x + y) - (f x + f y), f (x + y) - (f x + f y)⟫ = 0
    simp only [inner_sub_left, inner_sub_right, inner_add_left, inner_add_right, h]; ring⟩, fun c x => by
    --> c : ℝ;  x : Space
    --> ⊢ { toFun := f, map_add' := ⋯ }.toFun (c • x) = (RingHom.id ℝ) c • { toFun := f, map_add' := ⋯ }.toFun x
    rw [← sub_eq_zero, ← inner_self_eq_zero (𝕜 := ℝ)]
    --> ⊢ ⟪… - …, { toFun := f, map_add' := ⋯ }.toFun (c • x) - (RingHom.id ℝ) c • { toFun := f, map_add' := ⋯ }.toFun x⟫ = 0
    simp only [inner_sub_left, inner_sub_right, real_inner_smul_left, real_inner_smul_right, h, RingHom.id_apply]; /-> ⊢ c * (c * ⟪x, x⟫) - c * (c * ⟪x, x⟫) - (c * (c * ⟪x, x⟫) - c * (c * ⟪x, x⟫)) = 0 -/ ring⟩
  exact ⟨(L.isometryOfInner h).toLinearIsometryEquiv rfl, fun _ => rfl⟩

def axis (k : ℝ) : Space := mk 0 k
@[simp] lemma inner_axis (k) (x : Space) : ⟪axis k, x⟫ = k * x 2 := by simp [inner_tv, axis]
@[simp] lemma norm_axis (k) : ‖axis k‖ = |k| := by rw [← Real.sqrt_sq (norm_nonneg _), norm_tv]; /-> ⊢ √(‖tv (axis k)‖ ^ 2 + (axis k).ofLp 2 ^ 2) = |k| -/ simp [axis, Real.sqrt_sq_eq_abs]
def house (k : Space) : Space ≃ₗᵢ[ℝ] Space := (ℝ ∙ (k - axis ‖k‖))ᗮ.reflection
lemma house_self (k) : house k k = axis ‖k‖ := Submodule.reflection_sub (by simp)
lemma meas_house : Measurable fun w : Space × Space => house w.1 w.2 := by
  simp only [house, Submodule.reflection_orthogonal_apply, Submodule.reflection_singleton_apply, axis, two_smul, RCLike.ofReal_real_eq_id, id]
  --> ⊢ Measurable fun w => -((⟪w.1 - mk 0 ‖w.1‖, w.2⟫ / ‖w.1 - mk 0 ‖w.1‖‖ ^ 2) • (w.1 - mk 0 ‖w.1‖) + (⟪w.1 - mk 0 ‖w.1‖, w.2⟫ / ‖w.1 - mk 0 ‖w.1‖‖ ^ 2) • (w.1 - mk 0 ‖w.1‖) - w.2)
  fun_prop
lemma inner_frame {R : Space ≃ₗᵢ[ℝ] Space} {k : Space} (h : R k = axis ‖k‖) (x) : ⟪k, x⟫ = ‖k‖ * R x 2 := by
  rw [← R.inner_map_map, h, inner_axis]

def dir (x : Space) : ℂ := tv x / (‖tv x‖ : ℝ)
lemma azimuth (f : ℝ → ℝ → ℂ) {c : ℂ} (h : HasInt (fun x : Space => f (x 2) ‖x‖) c) (n : ℤ) :
    HasInt (fun x : Space => f (x 2) ‖x‖ * dir x ^ n) (if n = 0 then c else 0) := by
  split_ifs with h0
  --> h0 : n = 0  ⊢ HasInt (fun x => f (x.ofLp 2) ‖x‖ * dir x ^ n) c
  · simpa [h0] using h
  --> h0 : ¬n = 0  ⊢ HasInt (fun x => f (x.ofLp 2) ‖x‖ * dir x ^ n) 0
  refine ⟨h.1.mul_bdd (c := 1) (Measurable.aestronglyMeasurable (by unfold dir; fun_prop)) (ae_tv.mono fun x hx => by simp [dir, hx]), ?_⟩
  --> ⊢ ∫ (x : Space), (fun x => f (x.ofLp 2) ‖x‖ * dir x ^ n) x = 0
  obtain ⟨R, hR⟩ := isometry_of (fun x => mk (ph (π / n) * tv x) (x 2)) fun x y => by
    --> x y : Space  ⊢ ⟪mk (ph (π / ↑n) * tv x) (x.ofLp 2), mk (ph (π / ↑n) * tv y) (y.ofLp 2)⟫ = ⟪x, y⟫
    simp only [inner_tv, tv_mk, mk_two, map_mul, conj_ph]; rw [mul_mul_mul_comm, ← ph_add]; /-> ⊢ (ph (π / ↑n + -(π / ↑n)) * (tv x * (starRingEnd ℂ) (tv y))).re + x.ofLp 2 * y.ofLp 2 = (tv x * (starRingEnd ℂ) (tv y)).re + x.ofLp 2 * y.ofLp 2 -/ simp
  --> R : Space ≃ₗᵢ[ℝ] Space;  hR : ∀ (x : Space), R x = mk (ph (π / ↑n) * tv x) (x.ofLp 2)
  have e : ph (π / n) ^ n = -1 := by
    rw [ph, ← Complex.exp_int_mul, ← Complex.exp_pi_mul_I]; congr 1; push_cast; /-> ⊢ ↑n * (↑π / ↑n * Complex.I) = ↑π * Complex.I -/ field_simp
  have := integral_comp R fun x => f (x 2) ‖x‖ * dir x ^ n
  --> this : ∫ (x : Space), f ((R x).ofLp 2) ‖R x‖ * dir (R x) ^ n = ∫ (y : Space), f (y.ofLp 2) ‖y‖ * dir y ^ n
  simp only [R.norm_map] at this
  --> this : ∫ (x : Space), f ((R x).ofLp 2) ‖x‖ * dir (R x) ^ n = ∫ (y : Space), f (y.ofLp 2) ‖y‖ * dir y ^ n
  simp only [hR, mk_two, dir, tv_mk, norm_mul, norm_ph, one_mul, mul_div_assoc, mul_zpow, e, neg_mul, mul_neg, integral_neg] at this ⊢
  --> this : -∫ (a : Space), f (a.ofLp 2) ‖a‖ * (tv a / ↑‖tv a‖) ^ n = ∫ (y : Space), f (y.ofLp 2) ‖y‖ * (tv y / ↑‖tv y‖) ^ n
  --> ⊢ ∫ (x : Space), f (x.ofLp 2) ‖x‖ * (tv x / ↑‖tv x‖) ^ n = 0
  linear_combination -this / 2
end CB
end

noncomputable section
namespace CB
open MeasureTheory Filter Topology Finset
open scoped RealInnerProductSpace ComplexConjugate Real FourierTransform

/-! ### Fourier transforms of radial functions -/
def ft (f : Space → ℂ) (k : Space) : ℂ := ∫ x, ph (-⟪k, x⟫) * f x
lemma fourier_ft (f : Space → ℂ) (k) : 𝓕 f k = ft f ((2 * π) • k) := by
  simp only [Real.fourier_eq', ft, ph, real_inner_smul_left, real_inner_comm k, smul_eq_mul, neg_mul]

lemma HasInt.scale {E : Type*} [NormedAddCommGroup E] [NormedSpace ℝ E] {f : Space → E} {c} (h : HasInt f c) {s : ℝ} (hs : 0 < s) :
    HasInt (fun x => f (s • x)) ((s ^ 3)⁻¹ • c) :=
  ⟨h.1.comp_smul hs.ne', by rw [Measure.integral_comp_smul, h.2, abs_of_pos (by positivity)]; /-> ⊢ (s ^ Module.finrank ℝ Space)⁻¹ • c = (s ^ 3)⁻¹ • c -/ simp⟩

lemma fourier_L2 {f : Space → ℂ} (h1 : Integrable f) (h2 : MemLp f 2) : ⇑(𝓕 (h2.toLp f) : Lp ℂ 2 (volume : Measure Space)) =ᵐ[volume] 𝓕 f := …  -- left out, as it's proved elsewhere

lemma parseval {f g : Space → ℂ} (f1 : Integrable f) (f2 : MemLp f 2) (g1 : Integrable g) (g2 : MemLp g 2) :
    HasInt (fun k => conj (ft f k) * ft g k) ((2 * π) ^ 3 * ∫ x, conj (f x) * g x) := by
  have a := Lp.inner_fourier_eq (f2.toLp f) (g2.toLp g)
  --> a : inner ℂ (𝓕 (MemLp.toLp f f2)) (𝓕 (MemLp.toLp g g2)) = inner ℂ (MemLp.toLp f f2) (MemLp.toLp g g2)
  rw [L2.inner_def, L2.inner_def] at a
  --> a : ∫ (a : Space), inner ℂ (↑↑(𝓕 (MemLp.toLp f f2)) a) (↑↑(𝓕 (MemLp.toLp g g2)) a) = ∫ (a : Space), inner ℂ (↑↑(MemLp.toLp f f2) a) (↑↑(MemLp.toLp g g2) a)
  have b : HasInt (fun k => conj (𝓕 f k) * 𝓕 g k) (∫ x, conj (f x) * g x) := HasInt.ae ⟨L2.integrable_inner _ _, a⟩
    (by filter_upwards [fourier_L2 f1 f2, fourier_L2 g1 g2] with x a b; /-> x : Space;  a : ↑↑(𝓕 (MemLp.toLp f f2)) x = 𝓕 f x;  b : ↑↑(𝓕 (MemLp.toLp g g2)) x = 𝓕 g x  ⊢ inner ℂ (↑↑(𝓕 (MemLp.toLp f f2)) x) (↑↑(𝓕 (MemLp.toLp g g2)) x) = (starRingEnd ℂ) (𝓕 f x) * 𝓕 g x -/ rw [a, b, RCLike.inner_apply'])
    (integral_congr_ae (by filter_upwards [f2.coeFn_toLp, g2.coeFn_toLp] with x a b; /-> x : Space;  a : ↑↑(MemLp.toLp f f2) x = f x;  b : ↑↑(MemLp.toLp g g2) x = g x  ⊢ inner ℂ (↑↑(MemLp.toLp f f2) x) (↑↑(MemLp.toLp g g2) x) = (starRingEnd ℂ) (f x) * g x -/ rw [a, b, RCLike.inner_apply']))
  exact (b.scale (s := (2 * π)⁻¹) (by positivity)).congr (fun k => by simp only [fourier_ft, smul_inv_smul₀ Real.two_pi_pos.ne'])
    (by rw [inv_pow, inv_inv]; /-> ⊢ (2 * π) ^ 3 • … = (2 * ↑π) ^ 3 * ∫ (x : Space), (starRingEnd ℂ) (f x) * g x -/ simp)

def yk (a : ℝ) (i : ℕ) (x : Space) : ℝ := Real.exp (-a * ‖x‖) / ‖x‖ * ‖x‖ ^ i
@[fun_prop] lemma meas_yk (a i) : Measurable (yk a i) := by unfold yk; /-> ⊢ Measurable fun x => rexp (-a * ‖x‖) / ‖x‖ * ‖x‖ ^ i -/ fun_prop
lemma yk_nonneg (a i x) : 0 ≤ yk a i x := by unfold yk; /-> ⊢ 0 ≤ rexp (-a * ‖x‖) / ‖x‖ * ‖x‖ ^ i -/ positivity
def Phi (a : ℝ) (i : ℕ) (k : Space) : ℂ := En i i 0 (a : ℂ) (‖k‖ * Complex.I) / (a ^ 2 + ‖k‖ ^ 2 : ℂ) ^ (i + 1)
lemma Phi_zero (a k) : Phi a 0 k = (1 / (a ^ 2 + ‖k‖ ^ 2) : ℝ) := by simp [Phi, En]

lemma ft_yk {a : ℝ} (h : 0 < a) (i k) : HasInt (fun x => ph (-⟪k, x⟫) * yk a i x) (4 * π * Phi a i k) :=
  ((master h ‖k‖ (le_refl i) (Nat.zero_le _)).comp (house k).measurePreserving).congr
    (fun x => by simp [wt, yk, inner_frame (house_self k), mul_assoc]) (by unfold Phi; /-> ⊢ 4 * ↑π / (↑a ^ 2 + ↑‖k‖ ^ 2) ^ (i + 1) * En i i 0 (↑a) (↑‖k‖ * Complex.I) = 4 * ↑π * (En i i 0 (↑a) (↑‖k‖ * Complex.I) / (↑a ^ 2 + ↑‖k‖ ^ 2) ^ (i + 1)) -/ ring)

lemma int_yk {a : ℝ} (h : 0 < a) : HasInt (yk a 0) (4 * π / a ^ 2) :=
  (ft_yk h 0 0).re.congr (by simp) (by rw [Phi_zero]; norm_cast; simp; /-> ⊢ 4 * π * (a ^ 2)⁻¹ = 4 * π / a ^ 2 -/ ring)

/-- This is `arctan (√x / a) / √x`. -/
def At (a x : ℝ) : ℝ := ∫ s in Set.Ioi a, 1 / (s ^ 2 + x)

lemma int_At {a x : ℝ} (h : 0 < a) (hx : 0 ≤ x) : IntegrableOn (fun s => 1 / (s ^ 2 + x)) (Set.Ioi a) := by
  refine (integrableOn_Ioi_rpow_of_lt (a := -2) (by norm_num) h).mono' (Measurable.aestronglyMeasurable (by fun_prop)) ?_
  --> ⊢ ∀ᵐ (a : ℝ) ∂volume.restrict (Set.Ioi a), ‖1 / (a ^ 2 + x)‖ ≤ a ^ (-2)
  filter_upwards [ae_restrict_mem measurableSet_Ioi] with s hs
  --> s : ℝ;  hs : s ∈ Set.Ioi a  ⊢ ‖1 / (s ^ 2 + x)‖ ≤ s ^ (-2)
  have := h.trans hs
  --> this : 0 < s
  rw [Real.norm_of_nonneg (by positivity), Real.rpow_neg this.le, Real.rpow_two, one_div]; gcongr; /-> ⊢ s ^ 2 ≤ s ^ 2 + x -/ linarith

lemma ft_At {a : ℝ} (h : 0 < a) (k : Space) :
    HasInt (fun x => ph (-⟪k, x⟫) * (yk a 0 x / ‖x‖ : ℝ)) (4 * π * At a (‖k‖ ^ 2)) := by
  have i : Integrable (fun w : ℝ × Space => ph (-⟪k, w.2⟫) * yk w.1 0 w.2) ((volume.restrict (Set.Ioi a)).prod volume) := by
    refine (integrable_prod_iff (Measurable.aestronglyMeasurable (by unfold yk; fun_prop))).2 ⟨?_, ((int_At h le_rfl).const_mul (4 * π)).congr ?_⟩ <;>
      filter_upwards [ae_restrict_mem measurableSet_Ioi] with s hs
    --> s : ℝ;  hs : s ∈ Set.Ioi a  ⊢ Integrable (fun y => ph (-⟪k, y⟫) * ↑(yk s 0 y)) volume
    · exact (ft_yk (h.trans hs) 0 k).1
    --> s : ℝ;  hs : s ∈ Set.Ioi a  ⊢ 4 * π * (1 / (s ^ 2 + 0)) = ∫ (y : Space), ‖ph (-⟪k, y⟫) * ↑(yk s 0 y)‖
    · simp [abs_of_nonneg (yk_nonneg _ _ _), (int_yk (h.trans hs)).2]; /-> ⊢ 4 * π * (s ^ 2)⁻¹ = 4 * π / s ^ 2 -/ ring
  refine HasInt.congr ⟨i.integral_prod_right, (integral_integral_swap (f := fun s x => ph (-⟪k, x⟫) * yk s 0 x) i).symm⟩ (fun x => ?_) ?_
  --> x : Space
  --> ⊢ ∫ (x_1 : ℝ) in Set.Ioi a, ph (-⟪k, (x_1, x).2⟫) * ↑(yk (x_1, x).1 0 (x_1, x).2) = ph (-⟪k, x⟫) * ↑(yk a 0 x / ‖x‖)
  · by_cases x0 : x = 0
    --> x0 : x = 0
    · simp [x0, yk]
    --> x0 : ¬x = 0
    simp only [integral_const_mul, integral_complex_ofReal, yk, pow_zero, mul_one, integral_div]
    --> ⊢ ph (-⟪k, x⟫) * ↑((∫ (a : ℝ) in Set.Ioi a, rexp (-a * ‖x‖)) / ‖x‖) = ph (-⟪k, x⟫) * ↑(rexp (-a * ‖x‖) / ‖x‖ / ‖x‖)
    have := integral_exp_mul_Ioi (a := -‖x‖) (by simpa) a
    --> this : ∫ (x_1 : ℝ) in Set.Ioi a, rexp (-‖x‖ * x_1) = -rexp (-‖x‖ * a) / -‖x‖
    simp only [neg_mul, mul_comm ‖x‖, neg_div_neg_eq] at this ⊢
    --> this : ∫ (x_1 : ℝ) in Set.Ioi a, rexp (-(x_1 * ‖x‖)) = rexp (-(a * ‖x‖)) / ‖x‖
    --> ⊢ ph (-⟪k, x⟫) * ↑((∫ (a : ℝ) in Set.Ioi a, rexp (-(a * ‖x‖))) / ‖x‖) = ph (-⟪k, x⟫) * ↑(rexp (-(a * ‖x‖)) / ‖x‖ / ‖x‖)
    rw [this]
  --> ⊢ ∫ (x : ℝ) in Set.Ioi a, ∫ (y : Space), ph (-⟪k, y⟫) * ↑(yk x 0 y) = 4 * ↑π * ↑(At a (‖k‖ ^ 2))
  · rw [setIntegral_congr_fun measurableSet_Ioi fun s hs => (ft_yk (h.trans hs) 0 k).2]
    --> ⊢ ∫ (x : ℝ) in Set.Ioi a, 4 * ↑π * Phi x 0 k = 4 * ↑π * ↑(At a (‖k‖ ^ 2))
    simp only [integral_const_mul, Phi_zero, integral_complex_ofReal, At]

def Jc (a : ℝ) (i : ℕ) (p : Space) : ℂ := if i = 0 then At a (‖p‖ ^ 2) else Phi a (i - 1) p

lemma ft_yk2 {a b : ℝ} (ha : 0 < a) (hb : 0 < b) (i j p) :
    HasInt (fun x => ph (-⟪p, x⟫) * (yk a i x * yk b j x : ℝ)) (4 * π * Jc (a + b) (i + j) p) := by
  have e : ∀ x, yk a i x * yk b j x = yk (a + b) (i + j) x / ‖x‖ := fun x => by simp only [yk, neg_add, add_mul, Real.exp_add]; /-> x : Space  ⊢ rexp (-a * ‖x‖) / ‖x‖ * ‖x‖ ^ i * (rexp (-b * ‖x‖) / ‖x‖ * ‖x‖ ^ j) = rexp (-a * ‖x‖) * rexp (-b * ‖x‖) / ‖x‖ * ‖x‖ ^ (i + j) / ‖x‖ -/ ring
  simp only [e, Jc]
  --> ⊢ HasInt (fun x => ph (-⟪p, x⟫) * ↑(yk (a + b) (i + j) x / ‖x‖)) (4 * ↑π * if i + j = 0 then ↑(At (a + b) (‖p‖ ^ 2)) else Phi (a + b) (i + j - 1) p)
  rcases i + j with _ | n
  --> ⊢ HasInt (fun x => ph (-⟪p, x⟫) * ↑(yk (a + b) 0 x / ‖x‖)) (4 * ↑π * if 0 = 0 then ↑(At (a + b) (‖p‖ ^ 2)) else Phi (a + b) (0 - 1) p)
  · exact ft_At (add_pos ha hb) p
  --> n : ℕ
  --> ⊢ HasInt (fun x => ph (-⟪p, x⟫) * ↑(yk (a + b) (n + 1) x / ‖x‖)) (4 * ↑π * if n + 1 = 0 then ↑(At (a + b) (‖p‖ ^ 2)) else Phi (a + b) (n + 1 - 1) p)
  · refine (ft_yk (add_pos ha hb) n p).congr (fun x => ?_) (by simp)
    --> x : Space  ⊢ ph (-⟪p, x⟫) * ↑(yk (a + b) n x) = ph (-⟪p, x⟫) * ↑(yk (a + b) (n + 1) x / ‖x‖)
    congr 2; unfold yk
    --> ⊢ rexp (-(a + b) * ‖x‖) / ‖x‖ * ‖x‖ ^ n = rexp (-(a + b) * ‖x‖) / ‖x‖ * ‖x‖ ^ (n + 1) / ‖x‖
    by_cases x0 : ‖x‖ = 0
    --> x0 : ‖x‖ = 0
    · simp [x0]
    --> x0 : ¬‖x‖ = 0
    · field_simp; /-> ⊢ ‖x‖ * ‖x‖ ^ n = ‖x‖ ^ (n + 1) -/ ring

lemma conv_Phi {a b : ℝ} (ha : 0 < a) (hb : 0 < b) (i j p) :
    HasInt (fun k => Phi a i k * Phi b j (p + k)) (2 * π ^ 2 * Jc (a + b) (i + j) p) := by
  have l2 : ∀ a > 0, ∀ i (p : Space), MemLp (fun x => ph (-⟪p, x⟫) * yk a i x) 2 := fun a h i p =>
    (memLp_two_iff_integrable_sq_norm (ft_yk h i p).1.1).2 ((ft_yk2 h h i i 0).1.norm.congr (ae_of_all _ fun x => by simp [sq]))
  have := Complex.ofReal_ne_zero.2 Real.pi_ne_zero
  --> this : ↑π ≠ 0
  refine ((parseval (ft_yk ha i 0).1 (l2 a ha i 0) (ft_yk hb j p).1 (l2 b hb j p)).mul (1 / (4 * π) ^ 2)).congr (fun k => ?_) ?_
  --> k : Space
  --> ⊢ 1 / (4 * ↑π) ^ 2 * ((starRingEnd ℂ) (ft (fun x => ph (-⟪0, x⟫) * ↑(yk a i x)) k) * ft (fun x => ph (-⟪p, x⟫) * ↑(yk b j x)) k) = Phi a i k * Phi b j (p + k)
  · have e1 := (ft_yk ha i (-k)).2
    --> e1 : ∫ (x : Space), (fun x => ph (-⟪-k, x⟫) * ↑(yk a i x)) x = 4 * ↑π * Phi a i (-k)
    have e2 := (ft_yk hb j (p + k)).2
    --> e2 : ∫ (x : Space), (fun x => ph (-⟪p + k, x⟫) * ↑(yk b j x)) x = 4 * ↑π * Phi b j (p + k)
    simp only [inner_add_left, neg_add_rev, ph_add, mul_assoc (ph _), inner_neg_left] at e1 e2
    --> e1 : ∫ (x : Space), ph (- -⟪k, x⟫) * ↑(yk a i x) = 4 * ↑π * Phi a i (-k)
    --> e2 : ∫ (x : Space), ph (-⟪k, x⟫) * (ph (-⟪p, x⟫) * ↑(yk b j x)) = 4 * ↑π * Phi b j (p + k)
    simp only [ft, e2, ← integral_conj, map_mul, conj_ph, Complex.conj_ofReal, inner_zero_left, neg_zero, ph_zero, one_mul, e1]
    --> ⊢ 1 / (4 * ↑π) ^ 2 * (4 * ↑π * Phi a i (-k) * (4 * ↑π * Phi b j (p + k))) = Phi a i k * Phi b j (p + k)
    rw [show Phi a i (-k) = Phi a i k by simp only [Phi, norm_neg]]; /-> ⊢ 1 / (4 * ↑π) ^ 2 * (4 * ↑π * Phi a i k * (4 * ↑π * Phi b j (p + k))) = Phi a i k * Phi b j (p + k) -/ field_simp
  --> ⊢ 1 / (4 * ↑π) ^ 2 * ((2 * ↑π) ^ 3 * ∫ (x : Space), (starRingEnd ℂ) (ph (-⟪0, x⟫) * ↑(yk a i x)) * (ph (-⟪p, x⟫) * ↑(yk b j x))) = 2 * ↑π ^ 2 * Jc (a + b) (i + j) p
  · rw [((ft_yk2 ha hb i j p).congr (g := fun x => conj (ph (-⟪0, x⟫) * yk a i x) * (ph (-⟪p, x⟫) * yk b j x)) (fun x => by simp; ring) rfl).2]
    --> ⊢ 1 / (4 * ↑π) ^ 2 * ((2 * ↑π) ^ 3 * (4 * ↑π * Jc (a + b) (i + j) p)) = 2 * ↑π ^ 2 * Jc (a + b) (i + j) p
    field_simp; /-> ⊢ 2 ^ 2 * Jc (a + b) (i + j) p = 4 * Jc (a + b) (i + j) p -/ ring

lemma radial_int {f : ℝ → ℝ} (m : Measurable f) {b C : ℝ} (hb : 0 < b) (h : ∀ r > 0, |r ^ 2 * f r| ≤ C / (b ^ 2 + r ^ 2)) :
    IntegrableOn (fun r => r ^ 2 * f r) (Set.Ioi 0) := by
  refine ((integrable_inv_one_add_sq.comp_div hb.ne').const_mul (C / b ^ 2)).integrableOn.mono' (by fun_prop) ?_
  --> ⊢ ∀ᵐ (a : ℝ) ∂volume.restrict (Set.Ioi 0), ‖a ^ 2 * f a‖ ≤ C / b ^ 2 * (1 + (a / b) ^ 2)⁻¹
  filter_upwards [ae_restrict_mem measurableSet_Ioi] with r hr
  --> r : ℝ;  hr : r ∈ Set.Ioi 0  ⊢ ‖r ^ 2 * f r‖ ≤ C / b ^ 2 * (1 + (r / b) ^ 2)⁻¹
  exact (h r hr).trans_eq (by field_simp)

lemma int_diff {a b : ℝ} (ha : 0 ≤ a) (hb : a < b) : Integrable fun k : Space => 1 / (a ^ 2 + ‖k‖ ^ 2) - 1 / (b ^ 2 + ‖k‖ ^ 2) := by
  rw [integrable_fun_norm_addHaar volume (f := fun r => 1 / (a ^ 2 + r ^ 2) - 1 / (b ^ 2 + r ^ 2))]
  --> ⊢ IntegrableOn (fun y => y ^ (Module.finrank ℝ Space - 1) • (1 / (a ^ 2 + y ^ 2) - 1 / (b ^ 2 + y ^ 2))) (Set.Ioi 0) volume
  simp only [finrank_euclideanSpace_fin, smul_eq_mul]
  --> ⊢ IntegrableOn (fun y => y ^ (3 - 1) * (1 / (a ^ 2 + y ^ 2) - 1 / (b ^ 2 + y ^ 2))) (Set.Ioi 0) volume
  refine radial_int (C := b ^ 2 - a ^ 2) (by fun_prop) (ha.trans_lt hb) fun r hr => ?_
  --> r : ℝ;  hr : r > 0
  --> ⊢ |r ^ 2 * (1 / (a ^ 2 + r ^ 2) - 1 / (b ^ 2 + r ^ 2))| ≤ (b ^ 2 - a ^ 2) / (b ^ 2 + r ^ 2)
  have : 0 ≤ b ^ 2 - a ^ 2 := by nlinarith
  rw [show r ^ 2 * (1 / (a ^ 2 + r ^ 2) - 1 / (b ^ 2 + r ^ 2)) = (b ^ 2 - a ^ 2) / (b ^ 2 + r ^ 2) * (r ^ 2 / (a ^ 2 + r ^ 2)) by field_simp; /-> ⊢ b ^ 2 + r ^ 2 - (a ^ 2 + r ^ 2) = b ^ 2 - a ^ 2 -/ ring,
    abs_of_nonneg (by positivity)]
  --> ⊢ (b ^ 2 - a ^ 2) / (b ^ 2 + r ^ 2) * (r ^ 2 / (a ^ 2 + r ^ 2)) ≤ (b ^ 2 - a ^ 2) / (b ^ 2 + r ^ 2)
  exact mul_le_of_le_one_right (by positivity) (div_le_one_of_le₀ (by nlinarith) (by positivity))

lemma yk_inv {a b : ℝ} (ha : 0 < a) (hb : a < b) {x : Space} (hx : x ≠ 0) :
    ∫ k : Space, (1 / (a ^ 2 + ‖k‖ ^ 2) - 1 / (b ^ 2 + ‖k‖ ^ 2)) * Real.cos ⟪k, x⟫ = 2 * π ^ 2 * (yk a 0 x - yk b 0 x) := by
  let f := fun x => ((yk a 0 x - yk b 0 x : ℝ) : ℂ)
  let g := fun k : Space => 1 / (a ^ 2 + ‖k‖ ^ 2) - 1 / (b ^ 2 + ‖k‖ ^ 2)
  have e : 𝓕 f = fun k => ((4 * π * g ((2 * π) • k) : ℝ) : ℂ) := funext fun k => (fourier_ft f k).trans
    (((ft_yk ha 0 _).sub (ft_yk (ha.trans hb) 0 _)).congr (fun x => by simp only [f, Complex.ofReal_sub, mul_sub]; /-> hx : x✝ ≠ 0;  k : Space  ⊢ ph (-⟪?m.382 k, x⟫) * ↑(yk a 0 x) - ph (-⟪?m.383 k, x⟫) * ↑(yk b 0 x) = ph (-⟪(2 * π) • k, x⟫) * ↑(yk a 0 x) - ph (-⟪(2 * π) • k, x⟫) * ↑(yk b 0 x) -/ rfl)
      (by simp only [g, Phi_zero]; push_cast; ring)).2
  have i : Integrable (𝓕 f) := e ▸ (((hasInt (int_diff ha.le hb)).scale Real.two_pi_pos).mul _).ofReal.1
  have c := Integrable.fourierInv_fourier_eq (f := f) ((int_yk ha).sub (int_yk (ha.trans hb))).ofReal.1 i (v := x)
    (by have := norm_ne_zero_iff.2 hx; simp only [f, yk]; /-> this : ‖x‖ ≠ 0  ⊢ ContinuousAt (fun x => ↑(rexp (-a * ‖x‖) / ‖x‖ * ‖x‖ ^ 0 - rexp (-b * ‖x‖) / ‖x‖ * ‖x‖ ^ 0)) x -/ fun_prop (disch := assumption))
  --> c : 𝓕⁻ (𝓕 f) x = f x
  rw [Real.fourierInv_eq'] at c
  --> c : ∫ (v : Space), Complex.exp (↑(2 * π * ⟪v, x⟫) * Complex.I) • 𝓕 f v = f x
  have d : HasInt (fun k => ph (2 * π * ⟪k, x⟫) * 𝓕 f k) (f x) := ⟨i.bdd_mul (c := 1) (by fun_prop) (by simp), c⟩
  refine (((d.re.scale (s := (2 * π)⁻¹) (by positivity)).mul (1 / (4 * π))).congr (fun k => ?_) ?_).2
  --> k : Space  ⊢ 1 / (4 * π) * (ph (2 * π * ⟪(2 * π)⁻¹ • k, x⟫) * 𝓕 f ((2 * π)⁻¹ • k)).re = …
  · simp only [e, smul_inv_smul₀ Real.two_pi_pos.ne', real_inner_smul_left, mul_inv_cancel_left₀ Real.two_pi_pos.ne', Complex.re_mul_ofReal, ph_re]
    --> ⊢ 1 / (4 * π) * (Real.cos ⟪k, x⟫ * (4 * π * g k)) = …
    change _ = g k * _; /-> ⊢ 1 / (4 * π) * (Real.cos ⟪k, x⟫ * (4 * π * g k)) = g k * Real.cos ⟪k, x⟫ -/ field_simp
  --> ⊢ 1 / (4 * π) * ((2 * π)⁻¹ ^ 3)⁻¹ • (f x).re = 2 * π ^ 2 * (yk a 0 x - yk b 0 x)
  · simp only [f, Complex.ofReal_re, smul_eq_mul]; field_simp; /-> ⊢ 2 ^ 2 * (yk a 0 x - yk b 0 x) = 4 * (yk a 0 x - yk b 0 x) -/ ring

/-- The long-range part of the Coulomb potential. -/
def lr (b : ℝ) (k : Space) : ℝ := 1 / ‖k‖ ^ 2 - 1 / (b ^ 2 + ‖k‖ ^ 2)
lemma int_lr {b : ℝ} (hb : 0 < b) : Integrable (lr b) := by unfold lr; /-> ⊢ Integrable (fun k => 1 / ‖k‖ ^ 2 - 1 / (b ^ 2 + ‖k‖ ^ 2)) volume -/ simpa using int_diff le_rfl hb

lemma lr_inv {b : ℝ} (hb : 0 < b) {x : Space} (hx : x ≠ 0) : ∫ k, lr b k * Real.cos ⟪k, x⟫ = 2 * π ^ 2 * (1 / ‖x‖ - yk b 0 x) := by
  have ev := Ioo_mem_nhdsGT hb
  --> ev : Set.Ioo 0 b ∈ 𝓝[>] 0
  refine tendsto_nhds_unique_of_eventuallyEq (l := 𝓝[>] (0 : ℝ)) ?_ ?_ (eventually_of_mem ev fun a h => yk_inv h.1 h.2 hx)
  --> ⊢ Tendsto (fun a => ∫ (k : Space), (1 / (a ^ 2 + ‖k‖ ^ 2) - 1 / (b ^ 2 + ‖k‖ ^ 2)) * Real.cos ⟪k, x⟫) (𝓝[>] 0) (𝓝 (∫ (k : Space), lr b k * Real.cos ⟪k, x⟫))
  · refine tendsto_integral_filter_of_dominated_convergence (lr b) (.of_forall fun a => Measurable.aestronglyMeasurable (by fun_prop))
      (eventually_of_mem ev fun a ⟨h, h'⟩ => ?_) (int_lr hb) ?_ <;> filter_upwards [Measure.ae_ne volume 0] with k hk <;> have := norm_pos_iff.2 hk
    --> a : ℝ;  x✝ : a ∈ Set.Ioo 0 b;  h : 0 < a;  h' : a < b;  k : Space;  hk : k ≠ 0;  this : 0 < ‖k‖
    --> ⊢ ‖(1 / (a ^ 2 + ‖k‖ ^ 2) - 1 / (b ^ 2 + ‖k‖ ^ 2)) * Real.cos ⟪k, x⟫‖ ≤ lr b k
    · refine (norm_mul_le_of_le (r₁ := lr b k) ?_ (Real.abs_cos_le_one _)).trans_eq (mul_one _)
      --> ⊢ ‖1 / (a ^ 2 + ‖k‖ ^ 2) - 1 / (b ^ 2 + ‖k‖ ^ 2)‖ ≤ lr b k
      rw [Real.norm_of_nonneg (sub_nonneg.2 (by gcongr)), lr]; gcongr; /-> ⊢ ‖k‖ ^ 2 ≤ a ^ 2 + ‖k‖ ^ 2 -/ nlinarith
    --> k : Space;  hk : k ≠ 0;  this : 0 < ‖k‖
    --> ⊢ Tendsto (fun n => (1 / (n ^ 2 + ‖k‖ ^ 2) - 1 / (b ^ 2 + ‖k‖ ^ 2)) * Real.cos ⟪k, x⟫) (𝓝[>] 0) (𝓝 (lr b k * Real.cos ⟪k, x⟫))
    · refine Tendsto.mono_left (Continuous.tendsto' ?_ _ _ (by simp [lr])) nhdsWithin_le_nhds
      --> ⊢ Continuous fun n => (1 / (n ^ 2 + ‖k‖ ^ 2) - 1 / (b ^ 2 + ‖k‖ ^ 2)) * Real.cos ⟪k, x⟫
      fun_prop (disch := intro; /-> ⊢ x✝ ^ 2 + ‖k‖ ^ 2 ≠ 0 -/ positivity)
  --> ⊢ Tendsto (fun a => 2 * π ^ 2 * (yk a 0 x - yk b 0 x)) (𝓝[>] 0) (𝓝 (2 * π ^ 2 * (1 / ‖x‖ - yk b 0 x)))
  · exact Tendsto.mono_left (Continuous.tendsto' (by unfold yk; fun_prop) _ _ (by simp [yk])) nhdsWithin_le_nhds

lemma lr_le {b : ℝ} (hb : 0 < b) (x : Space) : ∫ k, lr b k * Real.cos ⟪k, x⟫ ≤ 2 * π ^ 2 * b := by
  have c : Continuous fun x : Space => ∫ k, lr b k * Real.cos ⟪k, x⟫ :=
    continuous_of_dominated (fun x => (int_lr hb).1.mul (by fun_prop))
      (fun x => ae_of_all _ fun k => norm_mul_le_of_le le_rfl (Real.abs_cos_le_one _)) ((int_lr hb).norm.mul_const 1) (ae_of_all _ fun k => by fun_prop)
  refine (dense_compl_singleton (0 : Space)).induction (fun x hx => ?_) (isClosed_le c continuous_const) x
  --> hx : x ∈ {0}ᶜ
  rw [lr_inv hb hx]; gcongr
  --> ⊢ 1 / ‖x‖ - yk b 0 x ≤ b
  rw [yk, pow_zero, mul_one, ← sub_div, div_le_iff₀ (norm_pos_iff.2 hx)]
  --> ⊢ 1 - rexp (-b * ‖x‖) ≤ b * ‖x‖
  linarith [Real.add_one_le_exp (-b * ‖x‖)]
end CB
end

noncomputable section
namespace CB
open MeasureTheory Filter Topology Finset
open scoped RealInnerProductSpace ComplexConjugate Real FourierTransform

/-! ### From states to momentum space -/
variable {N : ℕ}
def Test (f : Cfg N → ℂ) : Prop := ContDiff ℝ (⊤ : ℕ∞) f ∧ HasCompactSupport f
lemma Test.mul {f g : Cfg N → ℂ} (h : Test f) (c : ContDiff ℝ (⊤ : ℕ∞) g) : Test fun x => g x * f x := ⟨c.mul h.1, h.2.mul_left⟩
lemma Test.int {f : Cfg N → ℂ} (h : Test f) {g : Cfg N → ℂ} (c : Continuous g) : Integrable fun x => g x * f x :=
  (c.mul h.1.continuous).integrable_of_hasCompactSupport h.2.mul_left
lemma test_real {f : Cfg N → ℝ} (a : ContDiff ℝ (⊤ : ℕ∞) f) (b : HasCompactSupport f) : Test fun x => (f x : ℂ) :=
  ⟨Complex.ofRealCLM.contDiff.comp a, b.comp_left Complex.ofReal_zero⟩
def dotL (l : ℝ) (P : Cfg N) : Cfg N →L[ℝ] ℝ := -l • ∑ i, (innerSL ℝ (P i)).comp (.proj i)
lemma dotL_apply (l) (P x : Cfg N) : dotL l P x = -l * ∑ i, ⟪P i, x i⟫ := by simp [dotL]
lemma dotL_add (l) (P Q x : Cfg N) : dotL l (P + Q) x = dotL l P x + dotL l Q x := by
  simp only [dotL_apply, Pi.add_apply, inner_add_left, sum_add_distrib, mul_add]
lemma dotL_comm (l) (P x : Cfg N) : dotL l P x = dotL l x P := by simp only [dotL_apply, real_inner_comm]
lemma dotL_single (l i k) (x : Cfg N) : dotL l (Pi.single i k) x = -⟪k, l • x i⟫ := by
  rw [dotL_apply, sum_eq_single i (by simp +contextual) (by simp)]; /-> ⊢ -l * ⟪Pi.single i k i, x i⟫ = -⟪k, l • x i⟫ -/ simp [real_inner_smul_right]
lemma smooth_ph (L : Cfg N →L[ℝ] ℝ) : ContDiff ℝ (⊤ : ℕ∞) fun x => ph (L x) :=
  ((Complex.ofRealCLM.contDiff.comp L.contDiff).mul contDiff_const).cexp
def mom (l c : ℝ) (f : Cfg N → ℂ) (P : Cfg N) : ℂ := c * ∫ x, ph (dotL l P x) * f x

lemma exists_scaled {E V : Type} [NormedAddCommGroup E] [NormedSpace ℝ E] [NormedAddCommGroup V] [NormedSpace ℝ V] (e : E ≃L[ℝ] V) {s : ℝ} (h : s ≠ 0) :
    ∃ f : E ≃L[ℝ] V, ∀ x, f x = s • e x := ⟨e.trans (ContinuousLinearEquiv.smulLeft (Units.mk0 s h)), fun _ => rfl⟩
abbrev Euc (N : ℕ) := PiLp 2 fun _ : Fin N => Space
lemma exists_mom (N) {l : ℝ} (hl : 0 < l) : ∃ c, (∀ f, Test f → ∃ φ : SchwartzMap (Cfg N) ℂ, ⇑φ = mom l c f) ∧
    ∀ f g : Cfg N → ℂ, Test f → Test g → HasInt (fun P => ⟪mom l c f P, mom l c g P⟫) (∫ x, ⟪f x, g x⟫) := by
  have haar : ∀ e : Cfg N ≃L[ℝ] Euc N, ∃ γ : ℝ, 0 < γ ∧ ∀ h : Euc N → ℂ, ∫ x, h (e x) = γ * ∫ y, h y := fun e => by
    --> e : Cfg N ≃L[ℝ] Euc N
    --> ⊢ ∃ γ, 0 < γ ∧ ∀ (h : Euc N → ℂ), ∫ (x : Cfg N), h (e x) = ↑γ * ∫ (y : Euc N), h y
    refine ⟨(volume.map e).addHaarScalarFactor volume, Measure.addHaarScalarFactor_pos_of_isAddHaarMeasure _ _, fun h => ?_⟩
    --> h : Euc N → ℂ
    --> ⊢ ∫ (x : Cfg N), h (e x) = ↑↑((Measure.map (⇑e) volume).addHaarScalarFactor volume) * ∫ (y : Euc N), h y
    refine (integral_map_equiv e.toHomeomorph.toMeasurableEquiv h).symm.trans ?_
    --> ⊢ ∫ (y : Euc N), h y ∂Measure.map (⇑e.toHomeomorph.toMeasurableEquiv) volume = …
    change ∫ y, h y ∂volume.map e = _
    --> ⊢ ∫ (y : Euc N), h y ∂Measure.map (⇑e) volume = …
    conv_lhs => rw [Measure.isAddLeftInvariant_eq_smul (volume.map e) volume, integral_smul_nnreal_measure]
    --> ⊢ … volume • ∫ (x : Euc N), h x ∂volume = ↑↑((Measure.map (⇑e) volume).addHaarScalarFactor volume) * ∫ (y : Euc N), h y
    rfl
  let e : Cfg N ≃L[ℝ] Euc N := (PiLp.continuousLinearEquiv 2 ℝ _).symm
  obtain ⟨e', he'⟩ := exists_scaled e (s := l / (2 * π)) (by positivity)
  --> e' : Cfg N ≃L[ℝ] Euc N;  he' : ∀ (x : Cfg N), e' x = (l / (2 * π)) • e x
  obtain ⟨a, a0, ha⟩ := haar e
  --> a : ℝ;  a0 : 0 < a;  ha : ∀ (h : Euc N → ℂ), ∫ (x : Cfg N), h (e x) = ↑a * ∫ (y : Euc N), h y
  obtain ⟨b, b0, hb⟩ := haar e'
  --> b : ℝ;  b0 : 0 < b;  hb : ∀ (h : Euc N → ℂ), ∫ (x : Cfg N), h (e' x) = ↑b * ∫ (y : Euc N), h y
  let S := fun f (h : Test (N := N) f) => SchwartzMap.compCLMOfContinuousLinearEquiv ℂ e.symm (h.2.toSchwartzMap h.1)
  have hS : ∀ f (h : Test f) x, S f h (e x) = f x := fun _ _ _ => rfl
  clear_value S
  have key : ∀ f (h : Test f) P, mom l (√(a / b) / a) f P = (√(a / b) : ℝ) * (𝓕 (S f h)) (e' P) := fun f h P => by
    --> f : Cfg N → ℂ;  h : Test f;  P : Cfg N  ⊢ mom l (√(a / b) / a) f P = ↑√(a / b) * (𝓕 (S f h)) (e' P)
    rw [mom, SchwartzMap.fourier_coe, Real.fourier_eq', Complex.ofReal_div _ a, div_mul_eq_mul_div, mul_div_assoc]; congr 1
    --> ⊢ (∫ (x : Cfg N), ph ((dotL l P) x) * f x) / ↑a = ∫ (v : Euc N), Complex.exp (↑(-2 * π * ⟪v, e' P⟫) * Complex.I) • (S f h) v
    rw [div_eq_iff (by exact_mod_cast a0.ne'), mul_comm, ← ha]; congr 1; ext x
    --> x : Cfg N
    --> ⊢ ph ((dotL l P) x) * f x = Complex.exp (↑(-2 * π * ⟪e x, e' P⟫) * Complex.I) • (S f h) (e x)
    rw [hS f h, smul_eq_mul, ph, dotL_comm, dotL_apply, he']; congr 4
    --> ⊢ -l * ∑ i, ⟪x i, P i⟫ = -2 * π * ⟪e x, (l / (2 * π)) • e P⟫
    change _ = _ * ∑ i, ⟪x i, (l / (2 * π)) • P i⟫
    --> ⊢ -l * ∑ i, ⟪x i, P i⟫ = -2 * π * ∑ i, ⟪x i, (l / (2 * π)) • P i⟫
    simp only [real_inner_smul_right, ← mul_sum]; /-> ⊢ -l * ∑ i, ⟪x i, P i⟫ = -2 * π * (l / (2 * π) * ∑ i, ⟪x i, P i⟫) -/ field_simp
  have sch : ∀ f, Test f → ∃ φ : SchwartzMap (Cfg N) ℂ, ⇑φ = mom l (√(a / b) / a) f := fun f h =>
    ⟨(√(a / b)) • SchwartzMap.compCLMOfContinuousLinearEquiv ℂ e' (𝓕 (S f h)), funext fun P => (key f h P).symm⟩
  refine ⟨_, sch, fun f g hf hg => ?_⟩
  --> f g : Cfg N → ℂ;  hf : Test f;  hg : Test g
  --> ⊢ HasInt (fun P => ⟪mom l (√(a / b) / a) f P, mom l (√(a / b) / a) g P⟫) (∫ (x : Cfg N), ⟪f x, g x⟫)
  have : HasInt (fun P => conj (mom l (√(a / b) / a) f P) * mom l (√(a / b) / a) g P) (∫ x, conj (f x) * g x) := by
    constructor
    --> ⊢ Integrable (fun P => (starRingEnd ℂ) (mom l (√(a / b) / a) f P) * mom l (√(a / b) / a) g P) volume
    · obtain ⟨φ, p⟩ := sch f hf
      --> φ : SchwartzMap (Cfg N) ℂ;  p : ⇑φ = mom l (√(a / b) / a) f
      obtain ⟨χ, q⟩ := sch g hg
      --> χ : SchwartzMap (Cfg N) ℂ;  q : ⇑χ = mom l (√(a / b) / a) g
      rw [← p, ← q]
      --> ⊢ Integrable (fun P => (starRingEnd ℂ) (φ P) * χ P) volume
      exact χ.integrable.bdd_mul (by fun_prop) (ae_of_all _ fun P => (RCLike.norm_conj _).trans_le (φ.norm_le_seminorm ℝ P))
    --> ⊢ ∫ (x : Cfg N), … x = ∫ (x : Cfg N), (starRingEnd ℂ) (f x) * g x
    simp only [key f hf, key g hg, map_mul, Complex.conj_ofReal, mul_mul_mul_comm ((√(a / b) : ℝ) : ℂ) (conj _), integral_const_mul]
    --> ⊢ ↑√(a / b) * ↑√(a / b) * ∫ (a : Cfg N), (starRingEnd ℂ) ((𝓕 (S f hf)) (e' a)) * (𝓕 (S g hg)) (e' a) = …
    have p := SchwartzMap.integral_inner_fourier_fourier (S f hf) (S g hg)
    --> p : ∫ (ξ : Euc N), inner ℂ ((𝓕 (S f hf)) ξ) ((𝓕 (S g hg)) ξ) = ∫ (x : Euc N), inner ℂ ((S f hf) x) ((S g hg) x)
    simp only [RCLike.inner_apply'] at p
    --> p : ∫ (ξ : Euc N), (starRingEnd ℂ) ((𝓕 (S f hf)) ξ) * (𝓕 (S g hg)) ξ = ∫ (x : Euc N), (starRingEnd ℂ) ((S f hf) x) * (S g hg) x
    have q := ha fun y => conj (S f hf y) * S g hg y
    --> q : ∫ (x : Cfg N), (starRingEnd ℂ) ((S f hf) (e x)) * (S g hg) (e x) = ↑a * ∫ (y : Euc N), (starRingEnd ℂ) ((S f hf) y) * (S g hg) y
    simp only [hS] at q
    --> q : ∫ (x : Cfg N), (starRingEnd ℂ) (f x) * g x = ↑a * ∫ (y : Euc N), (starRingEnd ℂ) ((S f hf) y) * (S g hg) y
    rw [(hb _).trans (congrArg _ p), q, ← mul_assoc]; congr 1; norm_cast
    --> ⊢ √(a / b) * √(a / b) * b = a
    rw [Real.mul_self_sqrt (by positivity)]; /-> ⊢ a / b * b = a -/ field_simp
  simp only [inn]
  --> ⊢ HasInt (fun P => ((starRingEnd ℂ) (mom l (√(a / b) / a) f P) * mom l (√(a / b) / a) g P).re) (∫ (x : Cfg N), ((starRingEnd ℂ) (f x) * g x).re)
  exact this.re.congr (fun _ => rfl) (hasInt (hg.int (Complex.continuous_conj.comp hf.1.continuous))).re.2.symm

lemma mom_deriv (l c) {ψ : Cfg N → ℝ} (a : ContDiff ℝ (⊤ : ℕ∞) ψ) (b : HasCompactSupport ψ) (v) :
    Test (fun x => (fderiv ℝ ψ x v : ℂ)) ∧
      ∀ P, mom l c (fun x => (fderiv ℝ ψ x v : ℂ)) P = -(dotL l P v * Complex.I) * mom l c (fun x => ψ x) P := by
  have t : Test (fun x => (fderiv ℝ ψ x v : ℂ)) := test_real ((a.fderiv_right (by simp)).clm_apply contDiff_const) (b.fderiv_apply ℝ v)
  refine ⟨t, fun P => ?_⟩
  --> P : Cfg N
  have d1 : ∀ x, fderiv ℝ (fun x => (ψ x : ℂ)) x v = fderiv ℝ ψ x v := fun x =>
    congrArg (· v) (Complex.ofRealCLM.hasFDerivAt.comp x (a.differentiable (by simp) x).hasFDerivAt).fderiv
  have d2 : ∀ x, fderiv ℝ (fun x => ph (dotL l P x)) x v = dotL l P v * Complex.I * ph (dotL l P x) := fun x =>
    (congrArg (· v) (((Complex.ofRealCLM.comp (dotL l P)).hasFDerivAt (x := x)).mul_const Complex.I).cexp.fderiv).trans (by simp [ph]; /-> x : Cfg N  ⊢ Complex.exp (↑((dotL l P) x) * Complex.I) * (Complex.I * ↑((dotL l P) v)) = ↑((dotL l P) v) * Complex.I * Complex.exp (↑((dotL l P) x) * Complex.I) -/ ring)
  have s := test_real a b
  --> s : Test fun x => ↑(ψ x)
  have := integral_mul_fderiv_eq_neg_fderiv_mul_of_integrable (μ := volume) (f := fun x => ph (dotL l P x)) (g := fun x => (ψ x : ℂ)) (v := v)
    (by simp only [d2]; exact s.int (by fun_prop)) (by simp only [d1]; exact t.int (by fun_prop)) (s.int (by fun_prop))
    (fun x _ => (smooth_ph _).differentiable (by simp) x) (fun x _ => s.1.differentiable (by simp) x)
  --> this : ∫ (x : Cfg N), ph ((dotL l P) x) * (fderiv ℝ (fun x => ↑(ψ x)) x) v = -∫ (x : Cfg N), (fderiv ℝ (fun x => ph ((dotL l P) x)) x) v * ↑(ψ x)
  simp only [d1, d2, mul_assoc, integral_const_mul] at this
  --> this : ∫ (x : Cfg N), ph ((dotL l P) x) * ↑((fderiv ℝ ψ x) v) = -(↑((dotL l P) v) * (Complex.I * ∫ (a : Cfg N), ph ((dotL l P) a) * ↑(ψ a)))
  simp only [mom, this]; /-> ⊢ ↑c * -(↑((dotL l P) v) * (Complex.I * ∫ (a : Cfg N), ph ((dotL l P) a) * ↑(ψ a))) = -(↑((dotL l P) v) * Complex.I) * (↑c * ∫ (x : Cfg N), ph ((dotL l P) x) * ↑(ψ x)) -/ ring

lemma ae_distinct : ∀ᵐ x : Cfg N, ∀ i j, i ≠ j → x i - x j ≠ 0 := …  -- left out, as it's proved elsewhere

lemma quantum {Z W : Ker} {u z α β} (g : GK Z u z α β) (w : PK W) {l c μ : ℝ} (hl : 0 < l) (hc : 0 < c) (hμ : 0 < μ)
    (bv : BM fun k _ _ => c / (μ ^ 2 + ‖k‖ ^ 2)) (bZ : BM Z)
    (e : ∀ k q p, Z k q p + W k q p + (Z (-k) (p + k) (q + k) + W (-k) (p + k) (q + k)) = 2 * (c / (μ ^ 2 + ‖k‖ ^ 2)))
    {C : ℝ} (hC : ∀ k p, |u k p| ≤ C) {ψ} (hψ : IsState N ψ)
    (χ : Space → ℂ) (cχ : Continuous χ) {X Y η E : ℝ} (hη : 0 < η) (hX : HasInt (fun k => ‖χ k‖ ^ 2) X)
    (ω : Space → ℝ) (hω : ∀ k p, |u k p - u 0 p| ≤ ω k) (hY : HasInt (fun k => ω k * ‖χ k‖) Y)
    (b : Space → ℝ) (sb : ContDiff ℝ (⊤ : ℕ∞) b) (hb : ∀ x, HasInt (fun k => χ k * ph (-⟪k, l • x⟫)) (b x))
    {U : Cfg N → ℝ} (hU : HasInt (fun x => U x * ψ x ^ 2) E)
    (lU : ∀ x : Cfg N, (∀ i j, i ≠ j → x i - x j ≠ 0) →
      2 * π ^ 2 * c * ∑ i, ∑ j, (if i = j then 0 else yk μ 0 (l • (x i - x j))) + C ^ 2 / η * ∑ i, (b (x i) - 1) ^ 2 ≤ U x) :
    0 ≤ E + α * (2 / l ^ 2 * kinetic ψ) + N * (β + 2 * Y + η) + z * X := by
  obtain ⟨sψ, kψ, -, nψ⟩ := hψ
  --> sψ : ContDiff ℝ (↑⊤) ψ;  kψ : HasCompactSupport ψ;  nψ : ∫ (x : Fin N → Space), ψ x ^ 2 = 1
  have cψ := sψ.continuous
  --> cψ : Continuous ψ
  have t := test_real sψ kψ
  --> t : Test fun x => ↑(ψ x)
  obtain ⟨a, sch, pl⟩ := exists_mom N hl
  --> a : ℝ;  sch : ∀ (f : Cfg N → ℂ), Test f → ∃ φ, ⇑φ = mom l a f
  --> pl : ∀ (f g : Cfg N → ℂ), Test f → Test g → HasInt (fun P => ⟪mom l a f P, mom l a g P⟫) (∫ (x : Cfg N), ⟪f x, g x⟫)
  obtain ⟨φ, hφ⟩ := sch _ t
  --> φ : SchwartzMap (Cfg N) ℂ;  hφ : ⇑φ = mom l a fun x => ↑(ψ x)
  have pl2 : ∀ f : Cfg N → ℝ, Test (fun x => (f x : ℂ)) →
      HasInt (fun P => ‖mom l a (fun x => (f x : ℂ)) P‖ ^ 2) (∫ x, f x ^ 2) ∧ Integrable fun x => f x ^ 2 := fun f h =>
    ⟨by simpa using pl _ _ h h, by simpa [sq] using (h.int h.1.continuous).re⟩
  have iχ : Integrable χ := by simpa using (hb 0).1
  have dv := fun i k => mom_deriv l a sψ kψ (Pi.single i (EuclideanSpace.single k 1))
  --> dv : ∀ (i : Fin N) (k : Fin 3), (Test fun x => ↑((fderiv ℝ ψ x) (Pi.single i (EuclideanSpace.single k 1)))) ∧ ∀ (P : Cfg N), mom l a (fun x => ↑((fderiv ℝ ψ x) (Pi.single i (EuclideanSpace.single k 1)))) P = -(↑((dotL l P) (Pi.single i (EuclideanSpace.single k 1))) * Complex.I) * mom l a (fun x => ↑(ψ x)) P
  have tb : ∀ i, Test fun x : Cfg N => (((b (x i) - 1) * ψ x : ℝ) : ℂ) := fun i => test_real (by fun_prop) kψ.mul_left
  have main := g.main w bv bZ e hC φ (by simpa only [hφ, nψ] using (pl2 _ t).1)
    (fun i => 1 / l ^ 2 * ∑ k, ∫ x, fderiv ℝ ψ x (Pi.single i (EuclideanSpace.single k 1)) ^ 2) (fun i => ∫ x, ((b (x i) - 1) * ψ x) ^ 2)
    (fun i => ((HasInt.sum univ fun k _ => (pl2 _ (dv i k).1).1).mul (1 / l ^ 2)).congr (fun P => by
      --> i : Fin N;  P : Cfg N
      --> ⊢ 1 / l ^ 2 * ∑ i_1, ‖mom l a (fun x => ↑((fderiv ℝ ψ x) (Pi.single i (EuclideanSpace.single i_1 1)))) P‖ ^ 2 = ‖P i‖ ^ 2 * ‖φ P‖ ^ 2
      rw [EuclideanSpace.norm_sq_eq, sum_mul, mul_sum]; refine sum_congr rfl fun k _ => ?_
      --> k : Fin 3;  x✝ : k ∈ univ
      --> ⊢ 1 / l ^ 2 * ‖mom l a (fun x => ↑((fderiv ℝ ψ x) (Pi.single i (EuclideanSpace.single k 1)))) P‖ ^ 2 = ‖(P i).ofLp k‖ ^ 2 * ‖φ P‖ ^ 2
      rw [(dv i k).2, dotL_comm, dotL_single, hφ]
      --> ⊢ 1 / l ^ 2 * ‖-(↑(-⟪EuclideanSpace.single k 1, l • P i⟫) * Complex.I) * mom l a (fun x => ↑(ψ x)) P‖ ^ 2 = ‖(P i).ofLp k‖ ^ 2 * ‖mom l a (fun x => ↑(ψ x)) P‖ ^ 2
      simp [EuclideanSpace.inner_single_left, mul_pow]; field_simp) rfl) χ cχ iχ hη hX ω hω hY
    (fun i => (pl2 _ (tb i)).1.congr (fun P => by
      --> i : Fin N;  P : Cfg N
      --> ⊢ ‖mom l a (fun x => ↑((b (x i) - 1) * ψ x)) P‖ ^ 2 = ‖(∫ (k : Space), χ k * φ (P + Pi.single i k)) - φ P‖ ^ 2
      congr 2
      --> ⊢ mom l a (fun x => ↑((b (x i) - 1) * ψ x)) P = (∫ (k : Space), χ k * φ (P + Pi.single i k)) - φ P
      have i2 : Integrable (fun w : Space × Cfg N => χ w.1 * ph (-⟪w.1, l • w.2 i⟫) * (ph (dotL l P w.2) * ψ w.2)) :=
        dom (iχ.mul_prod (t.int continuous_one)).norm (by fun_prop) (by simp)
      have s := (((hasInt i2).snd.sub (hasInt (t.int (smooth_ph (dotL l P)).continuous))).congr
        (g := fun x => ph (dotL l P x) * (((b (x i) - 1) * ψ x : ℝ) : ℂ)) (fun x => by simp only [integral_mul_const, (hb _).2]; push_cast; ring) rfl).2
      --> s : ∫ (x : Cfg N), (fun x => ph ((dotL l P) x) * ↑((b (x i) - 1) * ψ x)) x = (∫ (x : Space × Cfg N), χ x.1 * ph (-⟪x.1, l • x.2 i⟫) * (ph ((dotL l P) x.2) * ↑(ψ x.2))) - ∫ (x : Cfg N), ph ((dotL l P) x) * ↑(ψ x)
      rw [mom, s, mul_sub, hφ, ← ((hasInt i2).fst.mul (a : ℂ)).2]; congr 2; ext k
      --> k : Space
      --> ⊢ (fun x => ↑a * ∫ (y : Cfg N), χ (x, y).1 * ph (-⟪(x, y).1, l • (x, y).2 i⟫) * (ph ((dotL l P) (x, y).2) * ↑(ψ (x, y).2))) k = χ k * mom l a (fun x => ↑(ψ x)) (P + Pi.single i k)
      simp only [mom, dotL_add, dotL_single, ph_add, ← integral_const_mul]; congr 1; ext x; ring) rfl)
  --> main : 0 ≤ (∑ i, ∑ j, if i = j then 0 else ∫ (w : Space × Cfg N), pf (⇑φ) i j (fun k x x_1 => c / (μ ^ 2 + ‖k‖ ^ 2)) w) + ∑ i, (α * (1 / l ^ 2 * ∑ k, ∫ (x : Fin N → Space), (fderiv ℝ ψ x) (Pi.single i (EuclideanSpace.single k 1)) ^ 2) + β + 2 * Y + η + C ^ 2 / η * ∫ (x : Fin N → Space), ((b (x i) - 1) * ψ x) ^ 2) + z * X
  have kin : kinetic ψ = 1 / 2 * ∑ i, ∑ k, ∫ x, fderiv ℝ ψ x (Pi.single i (EuclideanSpace.single k 1)) ^ 2 := by
    rw [kinetic, (HasInt.sum univ fun i _ => HasInt.sum univ fun k _ => hasInt (pl2 _ (dv i k).1).2).2]
  have pair : ∀ ε > 0, ∀ i j, ∃ (V : Cfg N → ℝ) (v : ℝ), HasInt (fun x => V x * ψ x ^ 2) v ∧
      (if i = j then 0 else ∫ w, pf φ i j (fun k _ _ => c / (μ ^ 2 + ‖k‖ ^ 2)) w) ≤ v + ε ∧
      ∀ x, (i ≠ j → x i - x j ≠ 0) → V x ≤ 2 * π ^ 2 * c * if i = j then 0 else yk μ 0 (l • (x i - x j)) := fun ε hε i j => by
    --> ε : ℝ;  hε : ε > 0;  i j : Fin N
    --> ⊢ ∃ V v, HasInt (fun x => V x * ψ x ^ 2) v ∧ (if i = j then 0 else ∫ (w : Space × Cfg N), pf (⇑φ) i j (fun k x x_1 => c / (μ ^ 2 + ‖k‖ ^ 2)) w) ≤ v + ε ∧ ∀ (x : Cfg N), (i ≠ j → x i - x j ≠ 0) → V x ≤ 2 * π ^ 2 * c * if i = j then 0 else yk μ 0 (l • (x i - x j))
    by_cases h : i = j
    --> h : i = j
    · exact ⟨0, 0, by simp [HasInt], by simp [h, hε.le], by simp [h]⟩
    --> h : ¬i = j
    simp only [h, if_false]
    --> ⊢ ∃ V v, HasInt (fun x => V x * ψ x ^ 2) v ∧ … ≤ v + ε ∧ ∀ (x : Cfg N), (i ≠ j → x i - x j ≠ 0) → V x ≤ 2 * π ^ 2 * c * yk μ 0 (l • (x i - x j))
    obtain ⟨B, hB, sm⟩ := ((eventually_gt_atTop μ).and ((((tendsto_const_nhds (x := c)).div_atTop (tendsto_pow_atTop two_ne_zero)).mul_const
      (∫ w : Space × Cfg N, ‖φ (w.2 + dd i j w.1)‖ * ‖φ w.2‖)).eventually_le_const (by simpa : 0 * _ < ε))).exists
    --> B : ℝ;  hB : μ < B;  sm : c / B ^ 2 * ∫ (w : Space × Cfg N), ‖φ (w.2 + dd i j w.1)‖ * ‖φ w.2‖ ≤ ε
    have B0 := hμ.trans hB
    --> B0 : 0 < B
    have lB : ∀ k : Space, |c / (B ^ 2 + ‖k‖ ^ 2)| ≤ c / B ^ 2 := fun k => by rw [abs_of_pos (by positivity)]; gcongr; /-> k : Space  ⊢ B ^ 2 ≤ B ^ 2 + ‖k‖ ^ 2 -/ simp
    have bB : BM fun k _ _ => c / (B ^ 2 + ‖k‖ ^ 2) := ⟨by fun_prop, _, fun k _ _ => lB k⟩
    --> bB : BM fun k x x_1 => c / (B ^ 2 + ‖k‖ ^ 2)
    have l1 := (bB.int φ h).le ((hasInt (int_pair φ h)).mul (c / B ^ 2)) fun w =>
      (Real.le_norm_self _).trans (norm_mul_le_of_le (lB _) (norm_inner_le_norm _ _))
    --> l1 : ∫ (w : Space × Cfg N), pf (⇑φ) i j (fun k x x_1 => c / (B ^ 2 + ‖k‖ ^ 2)) w ≤ c / B ^ 2 * ∫ (x : Space × Cfg N), ‖φ (x.2 + dd i j x.1)‖ * ‖φ x.2‖
    have i2 : Integrable fun w : Space × Cfg N =>
        c * ((1 / (μ ^ 2 + ‖w.1‖ ^ 2) - 1 / (B ^ 2 + ‖w.1‖ ^ 2)) * Real.cos ⟪w.1, l • (w.2 i - w.2 j)⟫) * ψ w.2 ^ 2 :=
      ((((int_diff hμ.le hB).const_mul c).mul_prod (pl2 _ t).2).mul_bdd (g := fun w => Real.cos ⟪w.1, l • (w.2 i - w.2 j)⟫)
        (Continuous.aestronglyMeasurable (by fun_prop)) (ae_of_all _ fun w => Real.abs_cos_le_one _)).congr (ae_of_all _ fun w => by simp only; /-> w : Space × Cfg N  ⊢ c * (1 / (μ ^ 2 + ‖w.1‖ ^ 2) - 1 / (B ^ 2 + ‖w.1‖ ^ 2)) * ψ w.2 ^ 2 * Real.cos ⟪w.1, l • (w.2 i - w.2 j)⟫ = c * ((1 / (μ ^ 2 + ‖w.1‖ ^ 2) - 1 / (B ^ 2 + ‖w.1‖ ^ 2)) * Real.cos ⟪w.1, l • (w.2 i - w.2 j)⟫) * ψ w.2 ^ 2 -/ ring)
    refine ⟨fun x => c * ∫ k : Space, (1 / (μ ^ 2 + ‖k‖ ^ 2) - 1 / (B ^ 2 + ‖k‖ ^ 2)) * Real.cos ⟪k, l • (x i - x j)⟫, _,
      (hasInt i2).snd.congr (fun x => by simp only [integral_mul_const, integral_const_mul]) rfl, ?_, fun x hx => ?_⟩
    --> ⊢ … ≤ (∫ (x : Space × Cfg N), c * ((1 / (μ ^ 2 + ‖x.1‖ ^ 2) - 1 / (B ^ 2 + ‖x.1‖ ^ 2)) * Real.cos ⟪x.1, l • (x.2 i - x.2 j)⟫) * ψ x.2 ^ 2) + ε
    · have := ((bv.int φ h).sub (bB.int φ h)).fst.le (hasInt i2).fst fun k => le_of_eq (by
        --> k : Space
        --> ⊢ ∫ (y : Cfg N), pf (⇑φ) i j … (k, y) - pf (⇑φ) i j (fun k x x_1 => c / (B ^ 2 + ‖k‖ ^ 2)) (k, y) = ∫ (y : Cfg N), c * ((1 / (μ ^ 2 + ‖(k, y).1‖ ^ 2) - 1 / (B ^ 2 + ‖(k, y).1‖ ^ 2)) * Real.cos ⟪(k, y).1, l • ((k, y).2 i - (k, y).2 j)⟫) * ψ (k, y).2 ^ 2
        simp only [pf, ← sub_mul, integral_const_mul]
        --> ⊢ (c / (μ ^ 2 + ‖k‖ ^ 2) - c / (B ^ 2 + ‖k‖ ^ 2)) * ∫ (a : Cfg N), ⟪φ (a + dd i j k), φ a⟫ = ∫ (y : Cfg N), c * ((1 / (μ ^ 2 + ‖k‖ ^ 2) - 1 / (B ^ 2 + ‖k‖ ^ 2)) * Real.cos ⟪k, l • (y i - y j)⟫) * ψ y ^ 2
        rw [((pl _ _ (t.mul (smooth_ph (dotL l (dd i j k)))) t).congr (g := fun P => ⟪φ (P + dd i j k), φ P⟫)
          (fun P => by simp only [hφ, mom, dotL_add, ph_add, mul_assoc]) rfl).2, ← integral_const_mul]
        --> ⊢ ∫ (a : Cfg N), … * ⟪ph ((dotL l (dd i j k)) a) * ↑(ψ a), ↑(ψ a)⟫ = …
        congr 1; ext x
        --> x : Cfg N
        --> ⊢ … * ⟪ph ((dotL l (dd i j k)) x) * ↑(ψ x), ↑(ψ x)⟫ = c * (… * Real.cos ⟪k, l • (x i - x j)⟫) * ψ x ^ 2
        have : dotL l (dd i j k) x = -⟪k, l • (x i - x j)⟫ := by
          rw [dotL_comm, dd, map_sub, dotL_comm, dotL_single, dotL_comm, dotL_single, smul_sub, inner_sub_right]; /-> ⊢ -⟪k, l • x i⟫ - -⟪k, l • x j⟫ = -(⟪k, l • x i⟫ - ⟪k, l • x j⟫) -/ ring
        rw [inn, this]; simp; /-> ⊢ … * (Real.cos ⟪k, l • (x i - x j)⟫ * ψ x * ψ x) = c * (((μ ^ 2 + ‖k‖ ^ 2)⁻¹ - (B ^ 2 + ‖k‖ ^ 2)⁻¹) * Real.cos ⟪k, l • (x i - x j)⟫) * ψ x ^ 2 -/ ring)
      --> this : (∫ (w : Space × Cfg N), pf (⇑φ) i j (fun k x x_1 => c / (μ ^ 2 + ‖k‖ ^ 2)) w) - ∫ (w : Space × Cfg N), pf (⇑φ) i j (fun k x x_1 => c / (B ^ 2 + ‖k‖ ^ 2)) w ≤ ∫ (x : Space × Cfg N), c * ((1 / (μ ^ 2 + ‖x.1‖ ^ 2) - 1 / (B ^ 2 + ‖x.1‖ ^ 2)) * Real.cos ⟪x.1, l • (x.2 i - x.2 j)⟫) * ψ x.2 ^ 2
      linarith
    --> x : Cfg N;  hx : i ≠ j → x i - x j ≠ 0
    --> ⊢ (fun x => c * ∫ (k : Space), (1 / (μ ^ 2 + ‖k‖ ^ 2) - 1 / (B ^ 2 + ‖k‖ ^ 2)) * Real.cos ⟪k, l • (x i - x j)⟫) x ≤ …
    · simp only [yk_inv hμ hB (smul_ne_zero hl.ne' (hx h))]
      --> ⊢ c * (2 * π ^ 2 * (yk μ 0 (l • (x i - x j)) - yk B 0 (l • (x i - x j)))) ≤ …
      have := yk_nonneg B 0 (l • (x i - x j))
      --> this : 0 ≤ yk B 0 (l • (x i - x j))
      have : 0 ≤ c * π ^ 2 * yk B 0 (l • (x i - x j)) := by positivity
      linarith
  --> pair : ∀ ε > 0, ∀ (i j : Fin N), ∃ V v, HasInt (fun x => V x * ψ x ^ 2) v ∧ (if i = j then 0 else ∫ (w : Space × Cfg N), pf (⇑φ) i j (fun k x x_1 => c / (μ ^ 2 + ‖k‖ ^ 2)) w) ≤ v + ε ∧ ∀ (x : Cfg N), (i ≠ j → x i - x j ≠ 0) → V x ≤ 2 * π ^ 2 * c * if i = j then 0 else yk μ 0 (l • (x i - x j))
  refine le_of_forall_pos_le_add fun ε hε => ?_
  --> ε : ℝ;  hε : 0 < ε  ⊢ 0 ≤ E + α * (2 / l ^ 2 * kinetic ψ) + ↑N * (β + 2 * Y + η) + z * X + ε
  obtain ⟨δ, hδ, sm⟩ := exists_pos_mul_lt hε (N * N)
  --> δ : ℝ;  hδ : 0 < δ;  sm : ↑N * ↑N * δ < ε
  choose V v hV lv lV using pair δ hδ
  --> V : Fin N → Fin N → Cfg N → ℝ;  v : Fin N → Fin N → ℝ
  --> hV : ∀ (i j : Fin N), HasInt (fun x => V i j x * ψ x ^ 2) (v i j)
  --> lv : ∀ (i j : Fin N), (if i = j then 0 else ∫ (w : Space × Cfg N), pf (⇑φ) i j (fun k x x_1 => c / (μ ^ 2 + ‖k‖ ^ 2)) w) ≤ v i j + δ
  --> lV : ∀ (i j : Fin N) (x : Cfg N), (i ≠ j → x i - x j ≠ 0) → V i j x ≤ 2 * π ^ 2 * c * if i = j then 0 else yk μ 0 (l • (x i - x j))
  have l1 := sum_le_sum fun i (_ : i ∈ univ) => sum_le_sum fun j (_ : j ∈ univ) => lv i j
  --> l1 : (∑ i, ∑ i_1, if i = i_1 then 0 else ∫ (w : Space × Cfg N), pf (⇑φ) i i_1 (fun k x x_1 => c / (μ ^ 2 + ‖k‖ ^ 2)) w) ≤ ∑ i, ∑ i_1, (v i i_1 + δ)
  have l2 := ((HasInt.sum univ fun i _ => HasInt.sum univ fun j _ => hV i j).add
    ((HasInt.sum univ fun i _ => hasInt (pl2 _ (tb i)).2).mul (C ^ 2 / η))).le_ae hU (ae_distinct.mono fun x hx => by
      --> x : Cfg N;  hx : ∀ (i j : Fin N), i ≠ j → x i - x j ≠ 0
      --> ⊢ ∑ i, ∑ i_1, V i i_1 x * ψ x ^ 2 + C ^ 2 / η * ∑ i, ((b (x i) - 1) * ψ x) ^ 2 ≤ U x * ψ x ^ 2
      have := sum_le_sum fun i (_ : i ∈ univ) => sum_le_sum fun j (_ : j ∈ univ) => lV i j x (hx i j)
      --> this : ∑ i, ∑ i_1, V i i_1 x ≤ ∑ i, ∑ i_1, 2 * π ^ 2 * c * if i = i_1 then 0 else yk μ 0 (l • (x i - x i_1))
      simp only [← mul_sum] at this
      --> this : ∑ i, ∑ i_1, V i i_1 x ≤ 2 * π ^ 2 * c * ∑ i, ∑ i_1, if i = i_1 then 0 else yk μ 0 (l • (x i - x i_1))
      simp only [mul_pow, ← sum_mul]
      --> ⊢ (∑ i, ∑ i_1, V i i_1 x) * ψ x ^ 2 + C ^ 2 / η * ((∑ i, (b (x i) - 1) ^ 2) * ψ x ^ 2) ≤ U x * ψ x ^ 2
      nlinarith [lU x hx, sq_nonneg (ψ x)])
  --> l2 : ∑ i, ∑ i_1, v i i_1 + C ^ 2 / η * ∑ i, ∫ (x : Cfg N), ((b (x i) - 1) * ψ x) ^ 2 ≤ E
  simp only [sum_add_distrib, ← mul_sum, sum_const, card_univ, Fintype.card_fin, nsmul_eq_mul] at main l1
  --> main : 0 ≤ … + (α * (1 / l ^ 2 * ∑ i, …) + ↑N * β + 2 * (↑N * Y) + ↑N * η + C ^ 2 / η * ∑ i, …) + z * X
  --> l1 : … ≤ ∑ x, ∑ x_1, v x x_1 + ↑N * (↑N * δ)
  rw [kin, show ∀ s, 2 / l ^ 2 * (1 / 2 * s) = 1 / l ^ 2 * s from fun s => by ring]
  --> ⊢ 0 ≤ E + α * (1 / l ^ 2 * ∑ i, ∑ k, ∫ (x : Fin N → Space), (fderiv ℝ ψ x) (Pi.single i (EuclideanSpace.single k 1)) ^ 2) + ↑N * (β + 2 * Y + η) + z * X + ε
  linarith
end CB
end

noncomputable section
namespace CB
open MeasureTheory Filter Topology Finset
open scoped RealInnerProductSpace ComplexConjugate Real FourierTransform

/-! ### The background and the long range of the potential -/
lemma side_pos : 0 < side := by unfold side; /-> ⊢ 0 < 3.224 -/ norm_num
def box (a b : ℝ) : Set Space := {r | ∀ k, r k ∈ Set.Icc a b}
lemma box_eq (a b) : box a b = WithLp.ofLp ⁻¹' Set.pi Set.univ fun _ => Set.Icc a b := by
  ext; simp only [box, Set.mem_preimage, Set.mem_univ_pi]; /-> x✝ : Space  ⊢ x✝ ∈ {r | ∀ (k : Fin 3), r.ofLp k ∈ Set.Icc a b} ↔ ∀ (i : Fin 3), x✝.ofLp i ∈ Set.Icc a b -/ rfl
lemma compact_box (a b) : IsCompact (box a b) :=
  box_eq a b ▸ (PiLp.homeomorph 2 fun _ : Fin 3 => ℝ).isCompact_preimage.2 (isCompact_univ_pi fun _ => isCompact_Icc)
lemma meas_box (a b) : MeasurableSet (box a b) := (compact_box a b).measurableSet
lemma vol_box {a b : ℝ} (h : a ≤ b) : volume.real (box a b) = (b - a) ^ 3 := by
  rw [Measure.real, box_eq, (PiLp.volume_preserving_ofLp _).measure_preimage (MeasurableSet.univ_pi fun _ => measurableSet_Icc).nullMeasurableSet, volume_pi_pi]
  --> ⊢ (∏ i, volume (Set.Icc a b)).toReal = (b - a) ^ 3
  simp [h]
instance (a b) : IsFiniteMeasure (volume.restrict (box a b)) := isFiniteMeasure_restrict.2 (compact_box a b).measure_ne_top

structure Bump (b : Space → ℝ) (χ : SchwartzMap Space ℂ) : Prop where
  smooth : ContDiff ℝ (⊤ : ℕ∞) b
  range : ∀ x, b x ∈ Set.Icc 0 1
  one : ∀ x ∈ box 0 1, b x = 1
  inv : ∀ x, HasInt (fun k => χ k * ph (-⟪k, x⟫)) (b x)

lemma exists_bump {δ : ℝ} (h : 0 < δ) : ∃ b χ X, Bump b χ ∧ HasInt (fun k => ‖χ k‖ ^ 2) X ∧ X ≤ (1 + 2 * δ) ^ 3 / (2 * π) ^ 3 := by
  have o : IsOpen (⋂ k, (fun r : Space => r k) ⁻¹' Set.Ioo (-δ) (1 + δ)) := isOpen_iInter_of_finite fun k => isOpen_Ioo.preimage (by fun_prop)
  obtain ⟨b, sb, rb, su, one⟩ := exists_contMDiff_support_eq_eq_one_iff (modelWithCornersSelf ℝ Space) (n := ⊤) o (compact_box 0 1).isClosed
    fun x hx => Set.mem_iInter.2 fun k => ⟨by linarith [(hx k).1], by linarith [(hx k).2]⟩
  --> b : Space → ℝ;  sb : ContMDiff (modelWithCornersSelf ℝ Space) (modelWithCornersSelf ℝ ℝ) (↑⊤) b
  --> rb : Set.range b ⊆ Set.Icc 0 1
  --> su : Function.support b = ⋂ k, (fun r => r.ofLp k) ⁻¹' Set.Ioo (-δ) (1 + δ)
  --> one : ∀ (x : Space), x ∈ box 0 1 ↔ b x = 1
  replace sb := sb.contDiff
  --> sb : ContDiff ℝ (↑⊤) b
  have out : ∀ x ∉ box (-δ) (1 + δ), b x = 0 := fun x hx => by
    --> x : Space;  hx : x ∉ box (-δ) (1 + δ)  ⊢ b x = 0
    by_contra n; rw [← ne_eq, ← Function.mem_support, su] at n
    --> n : x ∈ ⋂ k, (fun r => r.ofLp k) ⁻¹' Set.Ioo (-δ) (1 + δ)  ⊢ False
    exact hx fun k => Set.Ioo_subset_Icc_self (Set.mem_iInter.1 n k)
  let B : SchwartzMap Space ℂ := ((HasCompactSupport.intro (compact_box _ _) out).comp_left Complex.ofReal_zero).toSchwartzMap (Complex.ofRealCLM.contDiff.comp sb)
  let F : SchwartzMap Space ℂ := 𝓕⁻ B
  have hF : 𝓕 F = B := FourierTransform.fourier_fourierInv_eq B
  have p : 0 < (2 * π)⁻¹ := by positivity
  have p' : (π : ℂ) ≠ 0 := by simp
  let χ := (2 * π)⁻¹ ^ 3 • SchwartzMap.compCLMOfContinuousLinearEquiv ℂ (LinearEquiv.smulOfNeZero ℝ Space _ p.ne').toContinuousLinearEquiv F
  have hχ : ∀ k, χ k = ((2 * π)⁻¹ ^ 3 : ℝ) * F ((2 * π)⁻¹ • k) := fun _ => rfl
  have n : HasInt (fun k => ‖F k‖ ^ 2) (∫ x, ‖B x‖ ^ 2) := ⟨(F.memLp 2).integrable_norm_pow two_ne_zero, by rw [← F.integral_norm_sq_fourier, hF]⟩
  refine ⟨b, χ, (∫ x, ‖B x‖ ^ 2) / (2 * π) ^ 3, ⟨sb, fun x => rb ⟨x, rfl⟩, fun x => (one x).1, fun x => ?_⟩,
    ((n.scale p).mul ((2 * π)⁻¹ ^ 6)).congr (fun k => ?_) ?_, ?_⟩
  --> x : Space  ⊢ HasInt (fun k => χ k * ph (-⟪k, x⟫)) ↑(b x)
  · have : HasInt (fun k => ph (-⟪(2 * π) • x, k⟫) * F k) (b x) :=
      ⟨F.integrable.bdd_mul (c := 1) (by fun_prop) (by simp), (fourier_ft F x).symm.trans (congrArg (· x) hF)⟩
    refine ((this.scale p).mul (((2 * π)⁻¹ ^ 3 : ℝ) : ℂ)).congr (fun k => ?_) (by simp)
    --> k : Space
    --> ⊢ ↑((2 * π)⁻¹ ^ 3) * (ph (-⟪(2 * π) • x, (2 * π)⁻¹ • k⟫) * F ((2 * π)⁻¹ • k)) = χ k * ph (-⟪k, x⟫)
    rw [hχ, real_inner_smul_left, real_inner_smul_right, mul_inv_cancel_left₀ Real.two_pi_pos.ne', real_inner_comm]; /-> ⊢ ↑((2 * π)⁻¹ ^ 3) * (ph (-⟪k, x⟫) * F ((2 * π)⁻¹ • k)) = ↑((2 * π)⁻¹ ^ 3) * F ((2 * π)⁻¹ • k) * ph (-⟪k, x⟫) -/ ring
  --> k : Space  ⊢ (2 * π)⁻¹ ^ 6 * ‖F ((2 * π)⁻¹ • k)‖ ^ 2 = ‖χ k‖ ^ 2
  · rw [hχ, norm_mul, Complex.norm_of_nonneg (by positivity)]; /-> ⊢ (2 * π)⁻¹ ^ 6 * ‖F ((2 * π)⁻¹ • k)‖ ^ 2 = ((2 * π)⁻¹ ^ 3 * ‖F ((2 * π)⁻¹ • k)‖) ^ 2 -/ ring
  --> ⊢ (2 * π)⁻¹ ^ 6 * ((2 * π)⁻¹ ^ 3)⁻¹ • ∫ (x : Space), ‖B x‖ ^ 2 = (∫ (x : Space), ‖B x‖ ^ 2) / (2 * π) ^ 3
  · rw [smul_eq_mul]; /-> ⊢ (2 * π)⁻¹ ^ 6 * (((2 * π)⁻¹ ^ 3)⁻¹ * ∫ (x : Space), ‖B x‖ ^ 2) = (∫ (x : Space), ‖B x‖ ^ 2) / (2 * π) ^ 3 -/ field_simp
  --> ⊢ (∫ (x : Space), ‖B x‖ ^ 2) / (2 * π) ^ 3 ≤ (1 + 2 * δ) ^ 3 / (2 * π) ^ 3
  · gcongr
    --> ⊢ ∫ (x : Space), ‖B x‖ ^ 2 ≤ (1 + 2 * δ) ^ 3
    rw [← setIntegral_eq_integral_of_forall_compl_eq_zero (s := box (-δ) (1 + δ)) fun x hx => by change ‖(b x : ℂ)‖ ^ 2 = 0; /-> x : Space;  hx : x ∉ box (-δ) (1 + δ) -/ simp [out x hx]]
    --> ⊢ ∫ (x : Space) in box (-δ) (1 + δ), ‖B x‖ ^ 2 ≤ (1 + 2 * δ) ^ 3
    refine (Real.le_norm_self _).trans ((norm_setIntegral_le_of_norm_le_const (C := 1) (compact_box _ _).measure_lt_top fun x _ => ?_).trans_eq
      (by rw [vol_box (by linarith)]; /-> ⊢ 1 * (1 + δ - -δ) ^ 3 = (1 + 2 * δ) ^ 3 -/ ring))
    --> x : Space;  x✝ : x ∈ box (-δ) (1 + δ)  ⊢ ‖‖B x‖ ^ 2‖ ≤ 1
    change ‖‖(b x : ℂ)‖ ^ 2‖ ≤ 1
    simpa [abs_of_nonneg (rb ⟨x, rfl⟩).1] using (rb ⟨x, rfl⟩).2

variable {b : Space → ℝ} {χ : SchwartzMap Space ℂ}
lemma Bump.scale (h : Bump b χ) {L : ℝ} (hL : 0 < L) (x) :
    HasInt (fun k => (L ^ 3 : ℝ) * χ (L • k) * ph (-⟪k, x⟫)) (b (L⁻¹ • x)) :=
  (((h.inv (L⁻¹ • x)).scale hL).mul ((L ^ 3 : ℝ) : ℂ)).congr
    (fun k => by rw [real_inner_smul_left, real_inner_smul_right, mul_inv_cancel_left₀ hL.ne', mul_assoc]) (by simp [hL.ne'])

def YB (ν L : ℝ) (r : Space) : ℝ := ∫ s in box 0 L, yk ν 0 (r - s)
lemma YB_nonneg (ν L r) : 0 ≤ YB ν L r := integral_nonneg fun _ => yk_nonneg _ _ _
lemma YB_le {ν : ℝ} (h : 0 < ν) (L r) : YB ν L r ≤ 4 * π / ν ^ 2 := by
  have := (int_yk h).comp (Measure.measurePreserving_sub_left volume r)
  --> this : HasInt (fun x => yk ν 0 (r - x)) (4 * π / ν ^ 2)
  exact this.2 ▸ setIntegral_le_integral this.1 (ae_of_all _ fun _ => yk_nonneg _ _ _)
lemma int_YB {ν : ℝ} (h : 0 < ν) (L) : IntegrableOn (YB ν L) (box 0 L) :=
  Integrable.of_bound (StronglyMeasurable.integral_prod_right' (f := fun w : Space × Space => yk ν 0 (w.1 - w.2))
    (Measurable.stronglyMeasurable (by fun_prop))).aestronglyMeasurable _ (ae_of_all _ fun r => (Real.norm_of_nonneg (YB_nonneg ν L r)).trans_le (YB_le h L r))

lemma YB_bulk {ν a : ℝ} (h : 0 < ν) (ha : a < 4 * π / ν ^ 2) : ∀ᶠ L in atTop, a * L ^ 3 ≤ ∫ r in box 0 L, YB ν L r := by
  have t := (aecover_ball (μ := volume) (x := (0 : Space)) tendsto_id).integral_tendsto_of_countably_generated (int_yk h).1
  --> t : Tendsto (fun i => ∫ (x : Space) in Metric.ball 0 (id i), yk ν 0 x) atTop (𝓝 (∫ (x : Space), yk ν 0 x))
  rw [(int_yk h).2] at t
  --> t : Tendsto (fun i => ∫ (x : Space) in Metric.ball 0 (id i), yk ν 0 x) atTop (𝓝 (4 * π / ν ^ 2))
  obtain ⟨R, R0, hR⟩ := ((eventually_gt_atTop 0).and (t.eventually_const_lt ha)).exists
  --> R : ℝ;  R0 : 0 < R;  hR : a < ∫ (x : Space) in Metric.ball 0 (id R), yk ν 0 x
  simp only [id] at hR
  --> hR : a < ∫ (x : Space) in Metric.ball 0 R, yk ν 0 x
  have t := ((((tendsto_const_nhds (x := 2 * R)).div_atTop tendsto_id).const_sub 1).pow 3).mul_const (∫ x in Metric.ball 0 R, yk ν 0 x)
  --> t : Tendsto (fun x => (1 - 2 * R / id x) ^ 3 * ∫ (x : Space) in Metric.ball 0 R, yk ν 0 x) atTop (𝓝 ((1 - 0) ^ 3 * ∫ (x : Space) in Metric.ball 0 R, yk ν 0 x))
  filter_upwards [eventually_gt_atTop (2 * R), t.eventually_const_lt (u := a) (by simpa using hR)] with L hL l
  --> L : ℝ;  hL : 2 * R < L;  l : a < (1 - 2 * R / id L) ^ 3 * ∫ (x : Space) in Metric.ball 0 R, yk ν 0 x
  have L0 : 0 < L := by linarith
  have sub : box R (L - R) ⊆ box 0 L := fun x hx k => ⟨by linarith [(hx k).1], by linarith [(hx k).2]⟩
  refine le_trans ?_ (setIntegral_mono_set (int_YB h L) (ae_of_all _ (YB_nonneg _ _)) sub.eventuallyLE)
  --> ⊢ a * L ^ 3 ≤ ∫ (x : Space) in box R (L - R), YB ν L x
  refine le_trans ?_ (setIntegral_mono_on (integrable_const (∫ x in Metric.ball 0 R, yk ν 0 x)) ((int_YB h L).mono_set sub) (meas_box _ _) fun r hr => ?_)
  --> ⊢ a * L ^ 3 ≤ ∫ (x : Space) in box R (L - R), ∫ (x : Space) in Metric.ball 0 R, yk ν 0 x
  · rw [setIntegral_const, vol_box (by linarith)]
    --> ⊢ a * L ^ 3 ≤ (L - R - R) ^ 3 • ∫ (x : Space) in Metric.ball 0 R, yk ν 0 x
    refine (mul_le_mul_of_nonneg_right l.le (by positivity)).trans_eq ?_
    --> ⊢ ((1 - 2 * R / id L) ^ 3 * …) * L ^ 3 = (L - R - R) ^ 3 • ∫ (x : Space) in Metric.ball 0 R, yk ν 0 x
    simp only [id, smul_eq_mul]; field_simp; /-> ⊢ (L - 2 * R) ^ 3 * … = (∫ (x : Space) in Metric.ball 0 R, yk ν 0 x) * (L - R - R) ^ 3 -/ ring
  --> r : Space;  hr : r ∈ box R (L - R)  ⊢ ∫ (x : Space) in Metric.ball 0 R, yk ν 0 x ≤ YB ν L r
  have mp := Measure.measurePreserving_sub_left volume r
  --> mp : MeasurePreserving (fun t => r - t) volume volume
  rw [← mp.setIntegral_preimage_emb (MeasurableEquiv.subLeft r).measurableEmbedding]
  --> ⊢ ∫ (x : Space) in (fun t => r - t) ⁻¹' Metric.ball 0 R, yk ν 0 (r - x) ≤ YB ν L r
  refine setIntegral_mono_set ((int_yk h).comp mp).1.integrableOn (ae_of_all _ fun _ => yk_nonneg _ _ _) (ae_of_all _ fun s hs k => ?_)
  --> s : Space;  hs : ((fun t => r - t) ⁻¹' Metric.ball 0 R) s;  k : Fin 3  ⊢ s.ofLp k ∈ Set.Icc 0 L
  have : |r k - s k| < R := (PiLp.norm_apply_le (r - s) k).trans_lt (mem_ball_zero_iff.1 hs)
  constructor <;> linarith [abs_lt.1 this, (hr k).1, (hr k).2]

lemma box_fubini (L) {g : Space → ℂ} (ig : Integrable g) {G : Space → ℝ} (h : ∀ s, HasInt (fun k => (g k * ph (-⟪k, s⟫)).re) (G s)) :
    IntegrableOn G (box 0 L) ∧ HasInt (fun k => (g k * ∫ s in box 0 L, ph (-⟪k, s⟫)).re) (∫ s in box 0 L, G s) := by
  have i : Integrable (fun w : Space × Space => (g w.1 * ph (-⟪w.1, w.2⟫)).re) (volume.prod (volume.restrict (box 0 L))) :=
    ((ig.comp_fst _).mul_bdd (g := fun w : Space × Space => ph (-⟪w.1, w.2⟫)) (c := 1) (by fun_prop) (by simp)).re
  refine ⟨i.integral_prod_right.congr (ae_of_all _ fun s => (h s).2), HasInt.congr
    ⟨i.integral_prod_left, integral_integral_swap (f := fun k s => (g k * ph (-⟪k, s⟫)).re) i⟩ (fun k => ?_) (by simp only [(h _).2])⟩
  --> k : Space  ⊢ ∫ (y : Space) in box 0 L, (g (k, y).1 * ph (-⟪(k, y).1, (k, y).2⟫)).re = …
  rw [← integral_const_mul]
  --> ⊢ … = (∫ (a : Space) in box 0 L, g k * ph (-⟪k, a⟫)).re
  exact integral_re ((Continuous.continuousOn (f := fun s => g k * ph (-⟪k, s⟫)) (by fun_prop)).integrableOn_compact (compact_box 0 L))

lemma classical_bound (h : Bump b χ) {ν ε : ℝ} (hν : 0 < ν) (hε : 0 < ε) (θ : ℝ) :
    ∀ᶠ n : ℕ in atTop, ∀ x : Cfg (n ^ 3), (∀ i j, i ≠ j → x i - x j ≠ 0) →
      (∑ i, ∑ j, if i = j then 0 else yk ν 0 (x i - x j)) / 2 + θ * ∑ i, (1 - b ((n * side)⁻¹ • x i)) ≤
        coulomb n x + n ^ 3 * (2 * π / ν ^ 2 / side ^ 3 + ν / 2 + 2 * ε) := by
  have s0 := side_pos
  --> s0 : 0 < side
  obtain ⟨K, hK⟩ : ∃ K, HasInt (fun k : Space => ‖χ k‖ * (‖k‖ ^ 2 * ‖χ k‖ + ‖k‖ ^ 4 * ‖χ k‖ / ν ^ 2)) K :=
    ⟨_, hasInt (((χ.integrable_pow_mul volume 2).add ((χ.integrable_pow_mul volume 4).div_const _)).bdd_mul (by fun_prop)
      (ae_of_all _ fun k => (norm_norm _).trans_le (χ.norm_le_seminorm ℝ k)))⟩
  have tL := (tendsto_natCast_atTop_atTop (R := ℝ)).atTop_mul_const s0
  --> tL : Tendsto (fun x => ↑x * side) atTop atTop
  filter_upwards [tL.eventually_ge_atTop 1, tL.eventually (YB_bulk hν (sub_lt_self _ (by positivity : 0 < 2 * ε * side ^ 3))),
    ((tendsto_pow_atTop two_ne_zero).comp tL).eventually_ge_atTop (π ^ 2 * θ ^ 2 * K * side ^ 3 / ε)] with n L1 bulk big x hx
  --> n : ℕ;  L1 : 1 ≤ ↑n * side
  --> bulk : (4 * π / ν ^ 2 - 2 * ε * side ^ 3) * (↑n * side) ^ 3 ≤ ∫ (r : Space) in box 0 (↑n * side), YB ν (↑n * side) r
  --> big : π ^ 2 * θ ^ 2 * K * side ^ 3 / ε ≤ ((fun x => x ^ 2) ∘ fun x => ↑x * side) n;  x : Cfg (n ^ 3)
  --> hx : ∀ (i j : Fin (n ^ 3)), i ≠ j → x i - x j ≠ 0
  simp only [Function.comp] at big
  --> big : π ^ 2 * θ ^ 2 * K * side ^ 3 / ε ≤ (↑n * side) ^ 2
  unfold coulomb background
  --> ⊢ … ≤ ∑ i, ∑ j < i, 1 / ‖x i - x j‖ - ∑ i, (∫ (s : Space) in cube n, 1 / ‖x i - s‖) / side ^ 3 + (∫ (r : Space) in cube n, (∫ (s : Space) in cube n, 1 / ‖r - s‖) / side ^ 3) / (2 * side ^ 3) + …
  rw [show cube n = box 0 (n * side) from rfl]
  --> ⊢ … ≤ ∑ i, ∑ j < i, 1 / ‖x i - x j‖ - ∑ i, (∫ (s : Space) in box 0 (↑n * side), 1 / ‖x i - s‖) / side ^ 3 + (∫ (r : Space) in box 0 (↑n * side), (∫ (s : Space) in box 0 (↑n * side), 1 / ‖r - s‖) / side ^ 3) / (2 * side ^ 3) + …
  have hN : (n : ℝ) ^ 3 = (n * side) ^ 3 / side ^ 3 := by field_simp
  generalize n * side = L at *
  --> L : ℝ;  L1 : 1 ≤ L
  --> bulk : (4 * π / ν ^ 2 - 2 * ε * side ^ 3) * L ^ 3 ≤ ∫ (r : Space) in box 0 L, YB ν L r
  --> big : π ^ 2 * θ ^ 2 * K * side ^ 3 / ε ≤ L ^ 2;  hN : ↑n ^ 3 = L ^ 3 / side ^ 3
  --> ⊢ … + θ * ∑ i, (1 - b (L⁻¹ • x i)) ≤ ∑ i, ∑ j < i, 1 / ‖x i - x j‖ - ∑ i, (∫ (s : Space) in box 0 L, 1 / ‖x i - s‖) / side ^ 3 + (∫ (r : Space) in box 0 L, (∫ (s : Space) in box 0 L, 1 / ‖r - s‖) / side ^ 3) / (2 * side ^ 3) + …
  have L0 : 0 < L := by linarith
  let D := fun x : Space => ∫ k, lr ν k * Real.cos ⟪k, x⟫
  let B := fun k : Space => ∫ s in box 0 L, ph (-⟪k, s⟫)
  have ig : ∀ r : Space, Integrable fun k => (lr ν k : ℂ) * conj (ph (-⟪k, r⟫)) := fun r => (int_lr hν).ofReal.mul_bdd (c := 1) (by fun_prop) (by simp)
  have h1 : ∀ r s, HasInt (fun k => (lr ν k * conj (ph (-⟪k, r⟫)) * ph (-⟪k, s⟫)).re) (D (r - s)) := fun r s =>
    (hasInt ((int_lr hν).mul_bdd (g := fun k => Real.cos ⟪k, r - s⟫) (by fun_prop) (ae_of_all _ fun _ => Real.abs_cos_le_one _))).congr
      (fun k => by rw [mul_assoc, conj_ph, ← ph_add, Complex.re_ofReal_mul, ph_re, inner_sub_right]; ring_nf) rfl
  have h2 := fun r => box_fubini L (ig r) (h1 r)
  --> h2 : ∀ (r : Space), IntegrableOn (fun s => D (r - s)) (box 0 L) volume ∧ HasInt (fun k => (↑(lr ν k) * (starRingEnd ℂ) (ph (-⟪k, r⟫)) * ∫ (s : Space) in box 0 L, ph (-⟪k, s⟫)).re) (∫ (s : Space) in box 0 L, D (r - s))
  have h3 := box_fubini L (g := fun k => lr ν k * conj (B k)) ((int_lr hν).ofReal.mul_bdd
    (Complex.continuous_conj.comp (continuous_parametric_integral_of_continuous (by fun_prop) (compact_box 0 L))).aestronglyMeasurable
    (ae_of_all _ fun k => (RCLike.norm_conj _).trans_le (norm_integral_le_of_norm_le_const (C := 1) (by simp))))
    fun r => (h2 r).2.congr (fun k => by rw [← Complex.conj_re]; congr 1; simp only [map_mul, Complex.conj_conj, Complex.conj_ofReal, B]; ring) rfl
  --> h3 : IntegrableOn (fun r => ∫ (s : Space) in box 0 L, D (r - s)) (box 0 L) volume ∧ HasInt (fun k => (↑(lr ν k) * (starRingEnd ℂ) (B k) * ∫ (s : Space) in box 0 L, ph (-⟪k, s⟫)).re) (∫ (s : Space) (s_1 : Space) in box 0 L, D (s - s_1))
  have h4 := (box_fubini L (g := fun k => (L ^ 3 : ℝ) * χ (L • k)) (by simpa using (h.scale L0 0).1) (G := fun s => b (L⁻¹ • s)) fun s => (h.scale L0 s).re).2
  --> h4 : HasInt (fun k => (↑(L ^ 3) * χ (L • k) * ∫ (s : Space) in box 0 L, ph (-⟪k, s⟫)).re) (∫ (s : Space) in box 0 L, b (L⁻¹ • s))
  rw [setIntegral_congr_fun (meas_box 0 L) (g := fun _ => (1 : ℝ)) fun s hs => h.one _ fun k =>
    ⟨mul_nonneg (inv_pos.2 L0).le (hs k).1, inv_mul_le_one_of_le₀ (hs k).2 L0.le⟩, setIntegral_const, vol_box L0.le] at h4
  --> h4 : HasInt (fun k => (↑(L ^ 3) * χ (L • k) * ∫ (s : Space) in box 0 L, ph (-⟪k, s⟫)).re) ((L - 0) ^ 3 • 1)
  let q := fun k => ∑ i, ph (-⟪k, x i⟫) - (1 / side ^ 3 : ℝ) * B k
  have q1 := (((HasInt.sum univ fun i _ => HasInt.sum univ fun j _ => h1 (x i) (x j)).sub
    ((HasInt.sum univ fun i _ => (h2 (x i)).2).mul (2 * (1 / side ^ 3)))).add (h3.2.mul ((1 / side ^ 3) ^ 2))).congr
      (g := fun k => lr ν k * ‖q k‖ ^ 2) (fun k => by
        --> k : Space
        --> ⊢ ∑ i, ∑ i_1, (↑(lr ν k) * (starRingEnd ℂ) (ph (-⟪k, x i⟫)) * ph (-⟪k, x i_1⟫)).re - 2 * (1 / side ^ 3) * ∑ i, (↑(lr ν k) * (starRingEnd ℂ) (ph (-⟪k, x i⟫)) * ∫ (s : Space) in box 0 L, ph (-⟪k, s⟫)).re + (1 / side ^ 3) ^ 2 * (↑(lr ν k) * (starRingEnd ℂ) (B k) * ∫ (s : Space) in box 0 L, ph (-⟪k, s⟫)).re = lr ν k * ‖q k‖ ^ 2
        simp only [← Complex.re_sum, ← mul_sum, ← sum_mul, ← map_sum, q, B, Complex.sq_norm, Complex.normSq_apply]
        simp only [Complex.mul_re, Complex.mul_im, Complex.conj_re, Complex.conj_im, Complex.sub_re, Complex.sub_im, Complex.ofReal_re, Complex.ofReal_im]; ring) rfl
  --> q1 : HasInt (fun k => lr ν k * ‖q k‖ ^ 2) ((∑ i, ∑ i_1, D (x i - x i_1) - 2 * (1 / side ^ 3) * ∑ i, ∫ (s : Space) in box 0 L, D (x i - s)) + (1 / side ^ 3) ^ 2 * ∫ (s : Space) (s_1 : Space) in box 0 L, D (s - s_1))
  have q2 := ((HasInt.sum univ fun i _ => (h.scale L0 (x i)).re).sub (h4.mul (1 / side ^ 3))).congr
    (g := fun k => ((L ^ 3 : ℝ) * χ (L • k) * q k).re) (fun k => by
      --> k : Space
      --> ⊢ ∑ i, (↑(L ^ 3) * χ (L • k) * ph (-⟪k, x i⟫)).re - 1 / side ^ 3 * (↑(L ^ 3) * χ (L • k) * ∫ (s : Space) in box 0 L, ph (-⟪k, s⟫)).re = (↑(L ^ 3) * χ (L • k) * q k).re
      rw [← Complex.re_sum, ← Complex.re_ofReal_mul, ← Complex.sub_re, ← mul_sum]; congr 1; simp only [q, B]; ring) rfl
  --> q2 : HasInt (fun k => (↑(L ^ 3) * χ (L • k) * q k).re) (∑ i, (↑(b (L⁻¹ • x i))).re - 1 / side ^ 3 * (L - 0) ^ 3 • 1)
  have pos := (((q1.mul (1 / (4 * π ^ 2))).add (q2.mul θ)).add ((hK.scale L0).mul (π ^ 2 * θ ^ 2 * L ^ 4)))
  have pos := (integral_nonneg_of_ae ((Measure.ae_ne volume 0).mono fun k hk => by
    --> k : Space;  hk : k ≠ 0
    --> ⊢ 0 k ≤ 1 / (4 * π ^ 2) * (lr ν k * ‖q k‖ ^ 2) + θ * (↑(L ^ 3) * χ (L • k) * q k).re + π ^ 2 * θ ^ 2 * L ^ 4 * (‖χ (L • k)‖ * (‖L • k‖ ^ 2 * ‖χ (L • k)‖ + ‖L • k‖ ^ 4 * ‖χ (L • k)‖ / ν ^ 2))
    have k0 := norm_pos_iff.2 hk
    --> k0 : 0 < ‖k‖
    have a : ‖θ * ((L ^ 3 : ℝ) * χ (L • k) * q k).re‖ ≤ |θ| * _ := norm_mul_le_of_le le_rfl (Complex.abs_re_le_norm _)
    --> a : ‖θ * (↑(L ^ 3) * χ (L • k) * q k).re‖ ≤ |θ| * ‖↑(L ^ 3) * χ (L • k) * q k‖
    rw [Real.norm_eq_abs, norm_mul, norm_mul, Complex.norm_of_nonneg (by positivity)] at a
    --> a : |θ * (↑(L ^ 3) * χ (L • k) * q k).re| ≤ |θ| * (L ^ 3 * ‖χ (L • k)‖ * ‖q k‖)
    simp only [norm_smul, Real.norm_of_nonneg L0.le, Pi.zero_apply]
    --> ⊢ 0 ≤ … + π ^ 2 * θ ^ 2 * L ^ 4 * (‖χ (L • k)‖ * ((L * ‖k‖) ^ 2 * ‖χ (L • k)‖ + (L * ‖k‖) ^ 4 * ‖χ (L • k)‖ / ν ^ 2))
    have : 0 ≤ L ^ 2 - 1 := by nlinarith
    have e : 1 / (4 * π ^ 2) * (lr ν k * ‖q k‖ ^ 2) - |θ| * (L ^ 3 * ‖χ (L • k)‖ * ‖q k‖) +
        π ^ 2 * θ ^ 2 * L ^ 4 * (‖χ (L • k)‖ * ((L * ‖k‖) ^ 2 * ‖χ (L • k)‖ + (L * ‖k‖) ^ 4 * ‖χ (L • k)‖ / ν ^ 2)) =
        (ν ^ 2 * ‖q k‖ / (2 * π) - π * |θ| * L ^ 3 * ‖χ (L • k)‖ * ‖k‖ ^ 2 * (ν ^ 2 + ‖k‖ ^ 2)) ^ 2 / (ν ^ 2 * ‖k‖ ^ 2 * (ν ^ 2 + ‖k‖ ^ 2)) +
          (L ^ 2 - 1) * (π * |θ| * L ^ 3 * ‖χ (L • k)‖ * ‖k‖ ^ 2 / ν) ^ 2 := by
      rw [← sq_abs θ, lr]; field_simp; ring
    have := e.ge.trans' (by positivity : (0 : ℝ) ≤ _)
    --> this : 0 ≤ 1 / (4 * π ^ 2) * (lr ν k * ‖q k‖ ^ 2) - |θ| * (L ^ 3 * ‖χ (L • k)‖ * ‖q k‖) + π ^ 2 * θ ^ 2 * L ^ 4 * (‖χ (L • k)‖ * ((L * ‖k‖) ^ 2 * ‖χ (L • k)‖ + (L * ‖k‖) ^ 4 * ‖χ (L • k)‖ / ν ^ 2))
    linarith [(abs_le.1 a).1])).trans_eq pos.2
  --> pos : 0 ≤ 1 / (4 * π ^ 2) * ((∑ i, ∑ i_1, D (x i - x i_1) - 2 * (1 / side ^ 3) * ∑ i, ∫ (s : Space) in box 0 L, D (x i - s)) + (1 / side ^ 3) ^ 2 * ∫ (s : Space) (s_1 : Space) in box 0 L, D (s - s_1)) + θ * (∑ i, (↑(b (L⁻¹ • x i))).re - 1 / side ^ 3 * (L - 0) ^ 3 • 1) + π ^ 2 * θ ^ 2 * L ^ 4 * (L ^ 3)⁻¹ • K
  have split : ∀ y : Space, y ≠ 0 → 1 / ‖y‖ = yk ν 0 y + D y / (2 * π ^ 2) := fun y hy => by simp only [D, lr_inv hν hy]; field_simp; /-> y : Space;  hy : y ≠ 0  ⊢ 1 = ‖y‖ * yk ν 0 y + (1 - ‖y‖ * yk ν 0 y) -/ ring
  have bg : ∀ r, ∫ s in box 0 L, 1 / ‖r - s‖ = YB ν L r + (∫ s in box 0 L, D (r - s)) / (2 * π ^ 2) := fun r => by
    --> r : Space
    --> ⊢ ∫ (s : Space) in box 0 L, 1 / ‖r - s‖ = YB ν L r + (∫ (s : Space) in box 0 L, D (r - s)) / (2 * π ^ 2)
    rw [← integral_div, YB, ← integral_add ((int_yk hν).1.comp_sub_left r).integrableOn ((h2 r).1.div_const _)]
    --> ⊢ ∫ (s : Space) in box 0 L, 1 / ‖r - s‖ = ∫ (a : Space) in box 0 L, yk ν 0 (r - a) + D (r - a) / (2 * π ^ 2)
    exact integral_congr_ae (ae_restrict_of_ae ((Measure.ae_ne volume r).mono fun s hs => split _ (sub_ne_zero.2 hs.symm)))
  simp only [bg, integral_div]
  --> ⊢ … ≤ ∑ i, ∑ j < i, 1 / ‖x i - x j‖ - ∑ x_1, (YB ν L (x x_1) + (∫ (s : Space) in box 0 L, D (x x_1 - s)) / (2 * π ^ 2)) / side ^ 3 + (∫ (a : Space) in box 0 L, YB ν L a + (∫ (s : Space) in box 0 L, D (a - s)) / (2 * π ^ 2)) / side ^ 3 / (2 * side ^ 3) + …
  rw [integral_add (int_YB hν L) (h3.1.div_const _), integral_div]
  --> ⊢ … ≤ … + ((∫ (a : Space) in box 0 L, YB ν L a) + (∫ (a : Space) (s : Space) in box 0 L, D (a - s)) / (2 * π ^ 2)) / side ^ 3 / (2 * side ^ 3) + …
  have pairs := sum_le_sum fun i (_ : i ∈ univ) => sum_le_sum fun j (_ : j ∈ univ) =>
    show (if i = j then 0 else yk ν 0 (x i - x j)) + D (x i - x j) / (2 * π ^ 2) ≤
      (if j ∈ Iio i then 1 / ‖x i - x j‖ else 0) + (if i ∈ Iio j then 1 / ‖x j - x i‖ else 0) + if i = j then ν else 0 by
    rcases lt_trichotomy i j with l | l | l
    --> l : i < j
    · simp only [mem_Iio, l, l.ne, l.not_gt, if_true, if_false, norm_sub_rev (x j), split _ (hx i j l.ne)]; /-> ⊢ yk ν 0 (x i - x j) + D (x i - x j) / (2 * π ^ 2) ≤ 0 + (yk ν 0 (x i - x j) + D (x i - x j) / (2 * π ^ 2)) + 0 -/ simp
    --> l : i = j
    · simp only [l, mem_Iio, lt_irrefl, if_true, if_false, zero_add]; /-> ⊢ D (x j - x j) / (2 * π ^ 2) ≤ ν -/ exact (div_le_iff₀' (by positivity)).2 (lr_le hν _)
    --> l : j < i
    · simp only [mem_Iio, l, l.ne', l.not_gt, if_true, if_false, split _ (hx i j l.ne')]; /-> ⊢ yk ν 0 (x i - x j) + D (x i - x j) / (2 * π ^ 2) ≤ yk ν 0 (x i - x j) + D (x i - x j) / (2 * π ^ 2) + 0 + 0 -/ simp
  --> pairs : ∑ i, ∑ i_1, ((if i = i_1 then 0 else yk ν 0 (x i - x i_1)) + D (x i - x i_1) / (2 * π ^ 2)) ≤ ∑ i, ∑ i_1, (((if i_1 ∈ Iio i then 1 / ‖x i - x i_1‖ else 0) + if i ∈ Iio i_1 then 1 / ‖x i_1 - x i‖ else 0) + if i = i_1 then ν else 0)
  simp only [sum_add_distrib] at pairs
  --> pairs : (∑ x_1, ∑ x_2, if x_1 = x_2 then 0 else yk ν 0 (x x_1 - x x_2)) + ∑ x_1, ∑ x_2, D (x x_1 - x x_2) / (2 * π ^ 2) ≤ ((∑ x_1, ∑ x_2, if x_2 ∈ Iio x_1 then 1 / ‖x x_1 - x x_2‖ else 0) + ∑ x_1, ∑ x_2, if x_1 ∈ Iio x_2 then 1 / ‖x x_2 - x x_1‖ else 0) + ∑ x, ∑ x_1, if x = x_1 then ν else 0
  rw [sum_comm (f := fun i j => if i ∈ Iio j then 1 / ‖x j - x i‖ else 0)] at pairs
  --> pairs : … ≤ (… + ∑ y, ∑ x_1, if x_1 ∈ Iio y then 1 / ‖x y - x x_1‖ else 0) + …
  have att := div_le_div_of_nonneg_right (sum_le_sum fun i (_ : i ∈ univ) => YB_le hν L (x i)) (pow_pos s0 3).le
  --> att : (∑ i, YB ν L (x i)) / side ^ 3 ≤ (∑ i, 4 * π / ν ^ 2) / side ^ 3
  simp only [sum_ite_mem, univ_inter, sum_ite_eq, mem_univ, if_true, sum_const, card_univ, Fintype.card_fin, nsmul_eq_mul, ← sum_div,
    sum_add_distrib, sum_sub_distrib, Nat.cast_pow, Complex.ofReal_re, hN, smul_eq_mul] at pairs att pos ⊢
  --> pairs : … + (∑ i, ∑ i_1, D (x i - x i_1)) / (2 * π ^ 2) ≤ ∑ x_1, ∑ x_2 < x_1, 1 / ‖x x_1 - x x_2‖ + ∑ x_1, ∑ x_2 < x_1, 1 / ‖x x_1 - x x_2‖ + L ^ 3 / side ^ 3 * ν
  --> att : (∑ i, YB ν L (x i)) / side ^ 3 ≤ L ^ 3 / side ^ 3 * (4 * π / ν ^ 2) / side ^ 3
  --> pos : 0 ≤ … + θ * (∑ x_1, b (L⁻¹ • x x_1) - 1 / side ^ 3 * ((L - 0) ^ 3 * 1)) + π ^ 2 * θ ^ 2 * L ^ 4 * ((L ^ 3)⁻¹ * K)
  --> ⊢ … + θ * (L ^ 3 / side ^ 3 * 1 - ∑ x_1, b (L⁻¹ • x x_1)) ≤ ∑ i, ∑ j < i, 1 / ‖x i - x j‖ - (∑ x_1, YB ν L (x x_1) + (∑ i, ∫ (s : Space) in box 0 L, D (x i - s)) / (2 * π ^ 2)) / side ^ 3 + … + L ^ 3 / side ^ 3 * …
  have bulk := div_le_div_of_nonneg_right bulk (by positivity : 0 ≤ 2 * side ^ 6)
  --> bulk : … / (2 * side ^ 6) ≤ (∫ (r : Space) in box 0 L, YB ν L r) / (2 * side ^ 6)
  rw [show (4 * π / ν ^ 2 - 2 * ε * side ^ 3) * L ^ 3 / (2 * side ^ 6) = L ^ 3 / side ^ 3 * (2 * π / ν ^ 2 / side ^ 3 - ε) by field_simp; ring] at bulk
  --> bulk : L ^ 3 / side ^ 3 * (2 * π / ν ^ 2 / side ^ 3 - ε) ≤ (∫ (r : Space) in box 0 L, YB ν L r) / (2 * side ^ 6)
  have big : π ^ 2 * θ ^ 2 * L ^ 4 * ((L ^ 3)⁻¹ * K) ≤ L ^ 3 / side ^ 3 * ε := by
    convert! mul_le_mul_of_nonneg_right big (by positivity : 0 ≤ L * ε / side ^ 3) using 1 <;> field_simp
  linear_combination pairs / 2 + att + pos + bulk + big
end CB
end

noncomputable section
namespace CB
open MeasureTheory Filter Topology Finset
open scoped RealInnerProductSpace ComplexConjugate Real

/-! ### The thermodynamic limit -/
theorem claim_of_kernels {Z W : Ker} {u z β} {l c μ E : ℝ} (g : GK Z u z (2 * π ^ 2 * c * l) β) (w : PK W) (hl : 0 < l) (hc : 0 < c) (hμ : 0 < μ)
    (e : ∀ k q p, Z k q p + W k q p + (Z (-k) (p + k) (q + k) + W (-k) (p + k) (q + k)) = 2 * (c / (μ ^ 2 + ‖k‖ ^ 2))) (E0 : E ≤ 0)
    (hE : E + l / (4 * π ^ 2 * c) * (β + z * (l * side) ^ 3 / (2 * π) ^ 3) + 2 * π / (l * μ) ^ 2 / side ^ 3 + l * μ / 2 < 0) : Claim E := by
  have s0 := side_pos
  --> s0 : 0 < side
  have bv : BM fun k _ _ => c / (μ ^ 2 + ‖k‖ ^ 2) := ⟨by fun_prop, c / μ ^ 2, fun k _ _ => by rw [abs_of_pos (by positivity)]; gcongr; /-> k x✝¹ x✝ : Space  ⊢ μ ^ 2 ≤ μ ^ 2 + ‖k‖ ^ 2 -/ simp⟩
  --> bv : BM fun k x x_1 => c / (μ ^ 2 + ‖k‖ ^ 2)
  obtain ⟨bZ, z0, C, hC⟩ := g.bdd w.bm bv e
  --> bZ : BM Z;  z0 : 0 ≤ z;  C : ℝ;  hC : ∀ (k p : Space), |u k p| ≤ C
  obtain ⟨ε, sm, hε : 0 < ε⟩ := ((eventually_nhdsWithin_of_eventually_nhds (s := Set.Ioi 0) (ContinuousAt.eventually_lt (x₀ := 0) (g := fun _ => 0)
    (f := fun ε : ℝ => E + l / (4 * π ^ 2 * c) * (β + 3 * ε + z * (l * side) ^ 3 * (1 + 2 * ε) ^ 3 / (2 * π) ^ 3) + 2 * π / (l * μ) ^ 2 / side ^ 3 + l * μ / 2 + 2 * ε)
    (Continuous.continuousAt (by fun_prop)) continuousAt_const (by simpa using hE))).and self_mem_nhdsWithin).exists
  --> ε : ℝ
  --> sm : E + l / (4 * π ^ 2 * c) * (β + 3 * ε + z * (l * side) ^ 3 * (1 + 2 * ε) ^ 3 / (2 * π) ^ 3) + 2 * π / (l * μ) ^ 2 / side ^ 3 + l * μ / 2 + 2 * ε < 0
  --> hε : 0 < ε
  obtain ⟨b, χ, X, hb, hX, lX⟩ := exists_bump hε
  --> b : Space → ℝ;  χ : SchwartzMap Space ℂ;  X : ℝ;  hb : Bump b χ;  hX : HasInt (fun k => ‖χ k‖ ^ 2) X
  --> lX : X ≤ (1 + 2 * ε) ^ 3 / (2 * π) ^ 3
  obtain ⟨ε', hε', l1⟩ := exists_pos_mul_lt hε (∫ k, ‖χ k‖)
  --> ε' : ℝ;  hε' : 0 < ε';  l1 : (∫ (k : Space), ‖χ k‖) * ε' < ε
  obtain ⟨δ, hδ, near⟩ := Metric.eventually_nhds_iff.1 (g.cont ε' hε')
  --> δ : ℝ;  hδ : δ > 0;  near : ∀ ⦃y : Space⦄, dist y 0 < δ → ∀ (p : Space), |u y p - u 0 p| ≤ ε'
  have C0 : 0 ≤ C := (abs_nonneg _).trans (hC 0 0)
  have hω : ∀ k p, |u k p - u 0 p| ≤ ε' + 2 * C / δ * ‖k‖ := fun k p => by
    --> k p : Space  ⊢ |u k p - u 0 p| ≤ ε' + 2 * C / δ * ‖k‖
    rcases lt_or_ge ‖k‖ δ with h | h
    --> h : ‖k‖ < δ
    · exact (near (by simpa) p).trans (le_add_of_nonneg_right (by positivity))
    --> h : δ ≤ ‖k‖
    · have : 2 * C / δ * δ ≤ 2 * C / δ * ‖k‖ := by gcongr
      rw [div_mul_cancel₀ _ hδ.ne'] at this
      --> this : 2 * C ≤ 2 * C / δ * ‖k‖
      linarith [abs_sub (u k p) (u 0 p), hC k p, hC 0 p]
  have tL := ((tendsto_natCast_atTop_atTop (R := ℝ)).atTop_mul_const s0).const_mul_atTop hl
  --> tL : Tendsto (fun x => l * (↑x * side)) atTop atTop
  filter_upwards [classical_bound hb (mul_pos hl hμ) hε (l / (4 * π ^ 2 * c) * (C ^ 2 / ε)), eventually_gt_atTop 0,
    (((tendsto_const_nhds (x := 2 * C / δ * ∫ k, ‖k‖ ^ 1 * ‖χ k‖)).div_atTop tL).const_add (ε' * ∫ k, ‖χ k‖)).eventually_le_const (u := ε) (by linarith)]
    with n cl n0 lY ψ hψ
  --> n : ℕ
  --> cl : ∀ (x : Cfg (n ^ 3)), (∀ (i j : Fin (n ^ 3)), i ≠ j → x i - x j ≠ 0) → (∑ i, ∑ j, if i = j then 0 else yk (l * μ) 0 (x i - x j)) / 2 + l / (4 * π ^ 2 * c) * (C ^ 2 / ε) * ∑ i, (1 - b ((↑n * side)⁻¹ • x i)) ≤ coulomb n x + ↑n ^ 3 * (2 * π / (l * μ) ^ 2 / side ^ 3 + l * μ / 2 + 2 * ε)
  --> n0 : 0 < n
  --> lY : (ε' * ∫ (k : Space), ‖χ k‖) + (2 * C / δ * ∫ (k : Space), ‖k‖ ^ 1 * ‖χ k‖) / (l * (↑n * side)) ≤ ε
  --> ψ : (Fin (n ^ 3) → Space) → ℝ;  hψ : IsState (n ^ 3) ψ  ⊢ ↑n ^ 3 * E ≤ energy (coulomb n) ψ
  by_cases iV : Integrable fun x => coulomb n x * ψ x ^ 2
  swap
  --> iV : ¬Integrable (fun x => coulomb n x * ψ x ^ 2) volume
  · rw [energy, integral_undef iV]
    --> ⊢ ↑n ^ 3 * E ≤ kinetic ψ + 0
    exact (mul_nonpos_of_nonneg_of_nonpos (by positivity) E0).trans (by unfold kinetic; /-> ⊢ 0 ≤ (1 / 2 * ∫ (x : Fin (n ^ 3) → Space), ∑ i, ∑ k, (fderiv ℝ ψ x) (Pi.single i (EuclideanSpace.single k 1)) ^ 2) + 0 -/ positivity)
  --> iV : Integrable (fun x => coulomb n x * ψ x ^ 2) volume
  have L0 : 0 < l * (n * side) := by positivity
  have n1 : HasInt (fun x => ψ x ^ 2) 1 := ⟨.of_integral_ne_zero (by simp [hψ.2.2.2]), hψ.2.2.2⟩
  have q := quantum g w hl hc hμ bv bZ e hC hψ (fun k => ((l * (n * side)) ^ 3 : ℝ) * χ ((l * (n * side)) • k)) (by fun_prop)
    (X := n ^ 3 * (l * side) ^ 3 * X) (Y := ε' * (∫ k, ‖χ k‖) + (2 * C / δ * ∫ k, ‖k‖ ^ 1 * ‖χ k‖) / (l * (n * side))) hε
    (((hX.scale L0).mul ((l * (n * side)) ^ 6)).congr (fun k => by rw [norm_mul, Complex.norm_of_nonneg (by positivity)]; ring) (by rw [smul_eq_mul]; field_simp)) _ hω
    ((((((hasInt χ.integrable.norm).mul ε').add ((hasInt (χ.integrable_pow_mul volume 1)).mul (2 * C / δ / (l * (n * side))))).scale L0).mul ((l * (n * side)) ^ 3)).congr
      (fun k => by rw [norm_mul, Complex.norm_of_nonneg (by positivity), norm_smul, Real.norm_of_nonneg L0.le]; field_simp) (by rw [smul_eq_mul]; /-> ⊢ (l * (↑n * side)) ^ 3 * (((l * (↑n * side)) ^ 3)⁻¹ * ((ε' * ∫ (x : Space), ‖χ x‖) + 2 * C / δ / (l * (↑n * side)) * ∫ (x : Space), ‖x‖ ^ 1 * ‖χ x‖)) = (ε' * ∫ (k : Space), ‖χ k‖) + (2 * C / δ * ∫ (k : Space), ‖k‖ ^ 1 * ‖χ k‖) / (l * (↑n * side)) -/ field_simp))
    (fun x => b ((n * side)⁻¹ • x)) (hb.smooth.comp (by fun_prop))
    (fun x => (hb.scale L0 (l • x)).congr (fun _ => rfl) (by rw [smul_smul]; congr 3; /-> x : Space  ⊢ (l * (↑n * side))⁻¹ * l = (↑n * side)⁻¹ -/ field_simp))
    (U := fun x => 4 * π ^ 2 * c / l * (coulomb n x + n ^ 3 * (2 * π / (l * μ) ^ 2 / side ^ 3 + l * μ / 2 + 2 * ε)))
    ((((hasInt iV).add (n1.mul (n ^ 3 * (2 * π / (l * μ) ^ 2 / side ^ 3 + l * μ / 2 + 2 * ε)))).mul (4 * π ^ 2 * c / l)).congr (fun x => by ring) rfl)
    (fun x hx => by
      --> x : Cfg (n ^ 3);  hx : ∀ (i j : Fin (n ^ 3)), i ≠ j → x i - x j ≠ 0
      --> ⊢ (2 * π ^ 2 * c * ∑ i, ∑ j, if i = j then 0 else yk μ 0 (l • (x i - x j))) + C ^ 2 / ε * ∑ i, (b ((↑n * side)⁻¹ • x i) - 1) ^ 2 ≤ 4 * π ^ 2 * c / l * (coulomb n x + ↑n ^ 3 * (2 * π / (l * μ) ^ 2 / side ^ 3 + l * μ / 2 + 2 * ε))
      refine le_trans ?_ (mul_le_mul_of_nonneg_left (cl x hx) (by positivity))
      --> ⊢ … ≤ 4 * π ^ 2 * c / l * ((∑ i, ∑ j, if i = j then 0 else yk (l * μ) 0 (x i - x j)) / 2 + l / (4 * π ^ 2 * c) * (C ^ 2 / ε) * ∑ i, (1 - b ((↑n * side)⁻¹ • x i)))
      have y : ∀ i j, (if i = j then 0 else yk μ 0 (l • (x i - x j))) = (if i = j then 0 else yk (l * μ) 0 (x i - x j)) / l := fun i j => by
        --> i j : Fin (n ^ 3)
        --> ⊢ (if i = j then 0 else yk μ 0 (l • (x i - x j))) = (if i = j then 0 else yk (l * μ) 0 (x i - x j)) / l
        split_ifs
        --> h✝ : i = j  ⊢ 0 = 0 / l
        · simp
        --> h✝ : ¬i = j  ⊢ yk μ 0 (l • (x i - x j)) = yk (l * μ) 0 (x i - x j) / l
        · simp only [yk, norm_smul, Real.norm_of_nonneg hl.le]; /-> ⊢ rexp (-μ * (l * ‖x i - x j‖)) / (l * ‖x i - x j‖) * (l * ‖x i - x j‖) ^ 0 = rexp (-(l * μ) * ‖x i - x j‖) / ‖x i - x j‖ * ‖x i - x j‖ ^ 0 / l -/ ring_nf
      simp only [y, ← sum_div]
      --> ⊢ 2 * π ^ 2 * c * ((∑ i, ∑ i_1, if i = i_1 then 0 else yk (l * μ) 0 (x i - x i_1)) / l) + … ≤ …
      grw [sum_le_sum fun i _ => show (b ((n * side)⁻¹ • x i) - 1) ^ 2 ≤ 1 - b ((n * side)⁻¹ • x i) by
        have := hb.range ((n * side)⁻¹ • x i); /-> this : b ((↑n * side)⁻¹ • x i) ∈ Set.Icc 0 1 -/ nlinarith [this.1, this.2]]
      --> ⊢ … + C ^ 2 / ε * ∑ i, (1 - b ((↑n * side)⁻¹ • x i)) ≤ …
      apply le_of_eq; field_simp; /-> ⊢ 2 * ((2 * π ^ 2 * c * ∑ x_1, ∑ x_2, if x_1 = x_2 then 0 else yk (l * μ) 0 (x x_1 - x x_2)) * ε + l * C ^ 2 * ∑ x_1, (1 - b ((1 / (↑n * side)) • x x_1))) = (π ^ 2 * c * ∑ x_1, ∑ x_2, if x_1 = x_2 then 0 else yk (l * μ) 0 (x x_1 - x x_2)) * ε * 4 + 2 * l * C ^ 2 * ∑ x_1, (1 - b ((1 / (↑n * side)) • x x_1)) -/ ring)
  --> q : 0 ≤ 4 * π ^ 2 * c / l * ((∫ (x : Fin (n ^ 3) → Space), coulomb n x * ψ x ^ 2) + ↑n ^ 3 * (2 * π / (l * μ) ^ 2 / side ^ 3 + l * μ / 2 + 2 * ε) * 1) + 2 * π ^ 2 * c * l * (2 / l ^ 2 * kinetic ψ) + ↑(n ^ 3) * (β + 2 * ((ε' * ∫ (k : Space), ‖χ k‖) + (2 * C / δ * ∫ (k : Space), ‖k‖ ^ 1 * ‖χ k‖) / (l * (↑n * side))) + ε) + z * (↑n ^ 3 * (l * side) ^ 3 * X)
  grw [lX, lY] at q
  --> q : 0 ≤ … + ↑(n ^ 3) * (β + 2 * ε + ε) + z * (↑n ^ 3 * (l * side) ^ 3 * ((1 + 2 * ε) ^ 3 / (2 * π) ^ 3))
  have q := mul_nonneg (by positivity : 0 ≤ l / (4 * π ^ 2 * c)) q
  --> q : 0 ≤ l / (4 * π ^ 2 * c) * (… + …)
  have sm := mul_nonneg (by positivity : (0 : ℝ) ≤ n ^ 3) (neg_nonneg.2 sm.le)
  --> sm : 0 ≤ ↑n ^ 3 * -(… + 2 * ε)
  rw [← sub_nonneg, energy]
  --> ⊢ 0 ≤ (kinetic ψ + ∫ (x : Fin (n ^ 3) → Space), coulomb n x * ψ x ^ 2) - ↑n ^ 3 * E
  refine (add_nonneg q sm).trans_eq ?_
  generalize ∫ x, coulomb n x * ψ x ^ 2 = V
  --> V : ℝ  ⊢ (long)
  push_cast; field_simp; ring
end CB
end

noncomputable section
namespace CB
open MeasureTheory Filter Topology Finset Numerics
open scoped RealInnerProductSpace ComplexConjugate Real

/-! ### Polynomial identities from their values at integers -/
def IsP (d : ℕ) (f : ℂ → ℂ) : Prop := ∃ p : Polynomial ℂ, p.natDegree ≤ d ∧ ∀ x, f x = p.eval x
section
variable {d e : ℕ} {f g : ℂ → ℂ}
lemma IsP.mono (h : IsP d f) (l : d ≤ e) : IsP e f := h.imp fun _ h => ⟨h.1.trans l, h.2⟩
lemma IsP.const (c : ℂ) : IsP 0 fun _ => c := ⟨.C c, by simp⟩
lemma IsP.id : IsP 1 fun x => x := ⟨.X, by simp⟩
lemma IsP.add : IsP d f → IsP e g → IsP (max d e) fun x => f x + g x
  | ⟨p, a, b⟩, ⟨q, c, d⟩ => ⟨p + q, Polynomial.natDegree_add_le_of_le a c, by simp [b, d]⟩
lemma IsP.sub : IsP d f → IsP e g → IsP (max d e) fun x => f x - g x
  | ⟨p, a, b⟩, ⟨q, c, d⟩ => ⟨p - q, Polynomial.natDegree_sub_le_of_le a c, by simp [b, d]⟩
lemma IsP.mul : IsP d f → IsP e g → IsP (d + e) fun x => f x * g x
  | ⟨p, a, b⟩, ⟨q, c, d⟩ => ⟨p * q, Polynomial.natDegree_mul_le_of_le a c, by simp [b, d]⟩
lemma IsP.neg : IsP d f → IsP d fun x => -f x
  | ⟨p, a, b⟩ => ⟨-p, by simpa, by simp [b]⟩
lemma IsP.div (c : ℂ) (h : IsP d f) : IsP d fun x => f x / c := h.mul (.const c⁻¹)
lemma IsP.pow (k : ℕ) : IsP d f → IsP (k * d) fun x => f x ^ k
  | ⟨p, a, b⟩ => ⟨p ^ k, Polynomial.natDegree_pow_le_of_le k a, by simp [b]⟩
lemma IsP.sum {k : ℕ} {f : ℕ → ℂ → ℂ} (h : ∀ i < k, IsP d (f i)) : IsP d fun x => ∑ i ∈ range k, f i x := by
  induction k with
  --> h : ∀ i < 0, IsP d (f i)  ⊢ IsP d fun x => ∑ i ∈ range 0, f i x
  | zero => exact (IsP.const 0).mono (by simp)
  --> ih : (∀ i < k, IsP d (f i)) → IsP d fun x => ∑ i ∈ range k, f i x;  h : ∀ i < k + 1, IsP d (f i)
  --> ⊢ IsP d fun x => ∑ i ∈ range (k + 1), f i x
  | succ k ih => simpa only [sum_range_succ, max_self] using (ih fun i hi => h i (by omega)).add (h k (by omega))
/-- The polynomial of degree at most `k` with coefficients `c`. -/
def pol (k : ℕ) (c : ℕ → ℝ) (x : ℂ) : ℂ := ∑ e ∈ range (k + 1), c e * x ^ e
lemma IsP.pol (k c) (h : IsP d f) : IsP (k * d) fun x => pol k c (f x) :=
  .sum fun i hi => ((IsP.const _).mul (h.pow i)).mono (by rw [zero_add]; gcongr; /-> ⊢ i ≤ k -/ omega)
lemma conj_pol (k c x) : conj (pol k c x) = pol k c (conj x) := by simp [pol]
lemma samp (d) (p : IsP d f ∧ IsP d g) (h : ∀ i : ℕ, i < d + 1 → f i = g i) : ∀ x, f x = g x := by
  obtain ⟨q, a, b⟩ := p.1.sub p.2
  --> q : Polynomial ℂ;  a : q.natDegree ≤ max d d
  --> b : ∀ (x : ℂ), (fun x => f x - g x) x = Polynomial.eval x q
  have := q.eq_zero_of_natDegree_lt_card_of_eval_eq_zero (f := fun i : Fin (d + 1) => (i : ℂ)) (Nat.cast_injective.comp Fin.val_injective)
    (fun i => by rw [← b]; exact sub_eq_zero.2 (h i i.2)) (by simp; /-> ⊢ q.natDegree ≤ d -/ omega)
  --> this : q = 0
  intro x; /-> x : ℂ -/ simpa [this, sub_eq_zero] using b x
end

def Leg (i : ℕ) (a b z o X : ℂ) : ℂ :=
  pol m (rad i) X * ∑ s ∈ range 2, hc i s * (a ^ he i s 0 * b ^ he i s 1 * z ^ he i s 2 * o ^ he i s 3)
def Mono (i : ℕ) (a b z k : ℂ) : ℂ := a ^ ge i 0 * b ^ ge i 1 * z ^ ge i 2 * (a * b + z ^ 2 + k ^ 2 / 4) ^ ge i 3
def Diag (U z k : ℂ) : ℂ := ∑ i ∈ range (4 * m + 1), ∑ j ∈ range (4 * m - i + 1), pol dD (Dc i j) k * (U ^ i * z ^ j)

syntax "deg1" : tactic
macro_rules | `(tactic| deg1) => `(tactic| with_reducible first
  | apply IsP.add | apply IsP.sub | apply IsP.mul | apply IsP.neg | apply IsP.div | apply IsP.pow | apply IsP.pol)
macro "deg0" : tactic => `(tactic| repeat (first | (with_reducible (first | exact IsP.const _ | exact IsP.id | assumption)) | deg1))
macro "deg" : tactic => `(tactic| focus (apply IsP.mono; (focus deg0); first | omega | (norm_num <;> omega)))

section
variable {d1 d2 d3 d4 d5 : ℕ} {a b z o X : ℂ → ℂ} {i : ℕ}
lemma IsP.four (ha : IsP d1 a) (hb : IsP d2 b) (hz : IsP d3 z) (ho : IsP d4 o) {p q r s k : ℕ} (h : p + q + r + s ≤ k) :
    IsP (k * max (max d1 d2) (max d3 d4)) fun x => a x ^ p * b x ^ q * z x ^ r * o x ^ s :=
  ((((ha.pow p).mul (hb.pow q)).mul (hz.pow r)).mul (ho.pow s)).mono (by grw [← h]; simp only [add_mul]; /-> ⊢ p * d1 + q * d2 + r * d3 + s * d4 ≤ p * max (max d1 d2) (max d3 d4) + q * max (max d1 d2) (max d3 d4) + r * max (max d1 d2) (max d3 d4) + s * max (max d1 d2) (max d3 d4) -/ gcongr <;> omega)
lemma IsP.leg (F : Facts) (hi : i < nL) (ha : IsP d1 a) (hb : IsP d2 b) (hz : IsP d3 z) (ho : IsP d4 o) (hX : IsP d5 X) :
    IsP (m * d5 + (0 + m * max (max d1 d2) (max d3 d4))) fun x => Leg i (a x) (b x) (z x) (o x) (X x) :=
  (hX.pol _ _).mul (.sum fun s hs => (IsP.const _).mul (ha.four hb hz ho ((F.2.1) i hi s hs).1.le))
lemma IsP.mon (F : Facts) (hi : i < nG) (ha : IsP d1 a) (hb : IsP d2 b) (hz : IsP d3 z) (ho : IsP d4 fun x => a x * b x + z x ^ 2 + o x ^ 2 / 4) :
    IsP (2 * m * max (max d1 d2) (max d3 d4)) fun x => Mono i (a x) (b x) (z x) (o x) := ha.four hb hz ho ((F.2.2.2.2.2.2.2.1) i hi)
lemma IsP.diag (ha : IsP d1 a) (hb : IsP d2 b) (hz : IsP d3 z) : IsP (dD * d3 + 4 * m * max d1 d2) fun x => Diag (a x) (b x) (z x) :=
  .sum fun i hi => .sum fun j hj => (hz.pol _ _).mul (((ha.pow i).mul (hb.pow j)).mono
    (by grw [← show i + j ≤ 4 * m by omega]; rw [add_mul]; /-> ⊢ i * d1 + j * d2 ≤ i * max d1 d2 + j * max d1 d2 -/ gcongr <;> omega))
lemma IsP.en {k j e : ℕ} (hj : j ≤ k) (he : e ≤ j) (c : ℂ) : IsP (2 * k) fun x => En k j e c x :=
  .sum fun s hs => .sum fun t ht => by deg
end
macro_rules | `(tactic| deg1) => `(tactic| with_reducible first
  | (apply IsP.leg; assumption; assumption) | (apply IsP.mon; assumption; assumption) | apply IsP.diag)
macro "degs" : tactic => `(tactic| (constructor <;> (repeat (with_reducible refine IsP.sum fun _ _ => ?_)) <;> deg))
lemma of_ite {p : Prop} {_ : Decidable p} (h : (if p then 1 else 0) = 1) : p := by by_contra n; simp [n] at h
lemma cast_ite (p : Prop) [Decidable p] (a b : ℝ) : ((if p then a else b : ℝ) : ℂ) = if p then (a : ℂ) else b := apply_ite _ _ _ _
macro "casts" h:ident : tactic => `(tactic| simp only [Complex.ofReal_add, Complex.ofReal_sub, Complex.ofReal_mul, Complex.ofReal_div,
  Complex.ofReal_neg, Complex.ofReal_pow, Complex.ofReal_sum, Complex.ofReal_natCast, Complex.ofReal_ofNat, Complex.ofReal_one, Complex.ofReal_zero, cast_ite] at $h:ident)

lemma id_turn (F : Facts) {i} (hi : i < nL) (a b z t X : ℂ) :
    Leg i (a - t ^ 2 * b - 2 * t * z) (b - t ^ 2 * a - 2 * t * z) (t * (a + b) + (1 - t ^ 2) * z) (1 + t ^ 2) X =
      ∑ j ∈ range nL, ∑ s ∈ range (cnt j), (if src j s = i then 1 else 0) * (pol (2 * m) (dc j s) t * Leg j a b z 1 X) := by
  revert a; refine samp m (by degs) fun a ha => ?_
  --> a : ℕ;  ha : a < m + 1
  --> ⊢ Leg i (↑a - t ^ 2 * b - 2 * t * z) (b - t ^ 2 * ↑a - 2 * t * z) (t * (↑a + b) + (1 - t ^ 2) * z) (1 + t ^ 2) X = ∑ j ∈ range nL, ∑ s ∈ range (cnt j), (if src j s = i then 1 else 0) * (pol (2 * m) (dc j s) t * Leg j (↑a) b z 1 X)
  revert b; refine samp m (by degs) fun b hb => ?_
  --> b : ℕ;  hb : b < m + 1
  --> ⊢ Leg i (↑a - t ^ 2 * ↑b - 2 * t * z) (↑b - t ^ 2 * ↑a - 2 * t * z) (t * (↑a + ↑b) + (1 - t ^ 2) * z) (1 + t ^ 2) X = ∑ j ∈ range nL, ∑ s ∈ range (cnt j), (if src j s = i then 1 else 0) * (pol (2 * m) (dc j s) t * Leg j (↑a) (↑b) z 1 X)
  revert z; refine samp m (by degs) fun z hz => ?_
  --> z : ℕ;  hz : z < m + 1
  --> ⊢ Leg i (↑a - t ^ 2 * ↑b - 2 * t * ↑z) (↑b - t ^ 2 * ↑a - 2 * t * ↑z) (t * (↑a + ↑b) + (1 - t ^ 2) * ↑z) (1 + t ^ 2) X = ∑ j ∈ range nL, ∑ s ∈ range (cnt j), (if src j s = i then 1 else 0) * (pol (2 * m) (dc j s) t * Leg j (↑a) (↑b) (↑z) 1 X)
  revert t; refine samp (2 * m) (by degs) fun t ht => ?_
  --> t : ℕ;  ht : t < 2 * m + 1
  --> ⊢ Leg i (↑a - ↑t ^ 2 * ↑b - 2 * ↑t * ↑z) (↑b - ↑t ^ 2 * ↑a - 2 * ↑t * ↑z) (↑t * (↑a + ↑b) + (1 - ↑t ^ 2) * ↑z) (1 + ↑t ^ 2) X = ∑ j ∈ range nL, ∑ s ∈ range (cnt j), (if src j s = i then 1 else 0) * (pol (2 * m) (dc j s) ↑t * Leg j (↑a) (↑b) (↑z) 1 X)
  revert X; refine samp m (by degs) fun X hX => ?_
  --> X : ℕ;  hX : X < m + 1
  --> ⊢ Leg i (↑a - ↑t ^ 2 * ↑b - 2 * ↑t * ↑z) (↑b - ↑t ^ 2 * ↑a - 2 * ↑t * ↑z) … (1 + ↑t ^ 2) ↑X = ∑ j ∈ range nL, ∑ s ∈ range (cnt j), (if src j s = i then 1 else 0) * (pol (2 * m) (dc j s) ↑t * Leg j (↑a) (↑b) (↑z) 1 ↑X)
  have h := congrArg Complex.ofReal ((F.2.2.2.1) i hi a ha b hb z hz t ht X hX)
  --> h : ↑(turned i ↑a ↑b ↑z ↑t ↑X) = ↑(∑ j ∈ range nL, ∑ s ∈ range (cnt j), if src j s = i then dv j s t * leg j (↑a) (↑b) (↑z) 1 ↑X else 0)
  simp only [turned, leg, dv] at h; casts h
  simp only [ite_mul, one_mul, zero_mul]; /-> ⊢ … = ∑ x ∈ range nL, ∑ x_1 ∈ range (cnt x), if src x x_1 = i then pol (2 * m) (dc x x_1) ↑t * Leg x (↑a) (↑b) (↑z) 1 ↑X else 0 -/ exact h

lemma id_squares (F : Facts) {a b c d} (ha : a < nL) (hc : c < nL) (hb : b < nL) (hd : d < nL) : ∀ r,
    pol n (Mc · a c b d) r = ∑ s ∈ range (ns (hel a + hel c)), (if hel a + hel c = hel b + hel d then 1 else 0) *
      (pw (hel a + hel c) s * r ^ (pe (hel a + hel c) s % 2) * pol dA (Ac (hel a + hel c) s (pidx a c)) r * pol dA (Ac (hel a + hel c) s (pidx b d)) r) := by
  have := (F.1).2.2.2.2.2.2
  --> this : n ≤ 2 * dA + 1
  refine samp (2 * dA + 1) (by degs) fun r hr => ?_
  --> r : ℕ;  hr : r < 2 * dA + 1 + 1
  --> ⊢ pol n (fun x => Mc x a c b d) ↑r = ∑ s ∈ range (ns (hel a + hel c)), … * (↑(pw (hel a + hel c) s) * ↑r ^ (pe (hel a + hel c) s % 2) * pol dA (Ac (hel a + hel c) s (pidx a c)) ↑r * pol dA (Ac (hel a + hel c) s (pidx b d)) ↑r)
  have h := congrArg Complex.ofReal (of_ite ((F.2.2.2.2.2.1) r hr) a ha c hc b hb d hd)
  --> h : ↑(∑ j ∈ range (n + 1), Mc j a c b d * ↑r ^ j) = ↑(if hel a + hel c = hel b + hel d then ∑ s ∈ range (ns (hel a + hel c)), (fun h i s => pw h s * ↑r ^ (pe h s % 2) * (fun h i s => if s < ns h then ∑ e ∈ range (dA + 1), Ac h s i e * ↑r ^ e else 0) h i s) (hel a + hel c) (pidx a c) s * (fun h i s => if s < ns h then ∑ e ∈ range (dA + 1), Ac h s i e * ↑r ^ e else 0) (hel a + hel c) (pidx b d) s else 0)
  simp +contextual only [← mem_range, if_true] at h; casts h
  --> h : ∑ x ∈ range (n + 1), ↑(Mc x a c b d) * ↑r ^ x = if hel a + hel c = hel b + hel d then ∑ x ∈ range (ns (hel b + hel d)), (↑(pw (hel b + hel d) x) * ↑r ^ (pe (hel b + hel d) x % 2) * ∑ x_1 ∈ range (dA + 1), ↑(Ac (hel b + hel d) x (pidx a c) x_1) * ↑r ^ x_1) * ∑ x_1 ∈ range (dA + 1), ↑(Ac (hel b + hel d) x (pidx b d) x_1) * ↑r ^ x_1 else 0
  rw [← mul_sum, ite_mul, one_mul, zero_mul]; simp +contextual only [pol]; /-> ⊢ ∑ x ∈ range (n + 1), ↑(Mc x a c b d) * ↑r ^ x = if hel a + hel c = hel b + hel d then ∑ x ∈ range (ns (hel b + hel d)), (↑(pw (hel b + hel d) x) * ↑r ^ (pe (hel b + hel d) x % 2) * ∑ x_1 ∈ range (dA + 1), ↑(Ac (hel b + hel d) x (pidx a c) x_1) * ↑r ^ x_1) * ∑ x_1 ∈ range (dA + 1), ↑(Ac (hel b + hel d) x (pidx b d) x_1) * ↑r ^ x_1 else 0 -/ exact h

def Rot (a c b d j : ℕ) (t : ℂ) : ℂ :=
  ∑ s4 ∈ range (cnt d), (∑ s3 ∈ range (cnt b), (∑ s2 ∈ range (cnt c), (∑ s1 ∈ range (cnt a),
    Mc j (src a s1) (src c s2) (src b s3) (src d s4) * pol (2 * m) (dc a s1) t) * pol (2 * m) (dc c s2) t) * pol (2 * m) (dc b s3) t) * pol (2 * m) (dc d s4) t

lemma id_azimuth (F : Facts) {a b c d j} (ha : a < nL) (hc : c < nL) (hb : b < nL) (hd : d < nL) (hj : j < n + 1) (e : hel a + hel c = hel b + hel d) :
    ∀ t, Rot a c b d j t = ∑ e ∈ range (min j (4 * m) + 1), Nc a c b d j e * ((1 - t ^ 2) ^ e * (1 + t ^ 2) ^ (4 * m - e)) := by
  refine samp (8 * m) (by unfold Rot; simp only [sum_mul]; degs) fun t ht => ?_
  --> t : ℕ;  ht : t < 8 * m + 1
  --> ⊢ Rot a c b d j ↑t = ∑ e ∈ range (min j (4 * m) + 1), ↑(Nc a c b d j e) * ((1 - ↑t ^ 2) ^ e * (1 + ↑t ^ 2) ^ (4 * m - e))
  have h := congrArg Complex.ofReal ((of_ite ((F.2.2.2.2.2.2.1) t ht j hj) a ha c hc b hb d hd).resolve_left (not_not.2 e))
  --> h : ↑(∑ s ∈ range (cnt d), (fun a c b d => ∑ s ∈ range (cnt b), (fun a c b d => ∑ s ∈ range (cnt c), (fun a c b d => ∑ s ∈ range (cnt a), Mc j (src a s) c b d * dv a s t) a (src c s) b d * dv c s t) a c (src b s) d * dv b s t) a c b (src d s) * dv d s t) = ↑(∑ e ∈ range (min j (4 * m) + 1), Nc a c b d j e * (fun e => (1 - ↑t ^ 2) ^ e * (1 + ↑t ^ 2) ^ (4 * m - e)) e)
  simp only [dv] at h; casts h; exact h

lemma id_rho (F : Facts) (a b z k : ℂ) : ((1 - (a * b + (z - k / 2) ^ 2)) * (1 - (a * b + (z + k / 2) ^ 2))) ^ m =
    ∑ g ∈ range nG, pol (2 * m) (Tc 0 0 g) k * Mono g a b z k := by
  revert a; refine samp (4 * m) (by degs) fun a ha => ?_
  --> a : ℕ;  ha : a < 4 * m + 1
  --> ⊢ ((1 - (↑a * b + (z - k / 2) ^ 2)) * (1 - (↑a * b + (z + k / 2) ^ 2))) ^ m = ∑ g ∈ range nG, pol (2 * m) (Tc 0 0 g) k * Mono g (↑a) b z k
  revert b; refine samp (4 * m) (by degs) fun b hb => ?_
  --> b : ℕ;  hb : b < 4 * m + 1
  --> ⊢ ((1 - (↑a * ↑b + (z - k / 2) ^ 2)) * (1 - (↑a * ↑b + (z + k / 2) ^ 2))) ^ m = ∑ g ∈ range nG, pol (2 * m) (Tc 0 0 g) k * Mono g (↑a) (↑b) z k
  revert z; refine samp (6 * m) (by degs) fun z hz => ?_
  --> z : ℕ;  hz : z < 6 * m + 1
  --> ⊢ ((1 - (↑a * ↑b + (↑z - k / 2) ^ 2)) * (1 - (↑a * ↑b + (↑z + k / 2) ^ 2))) ^ m = ∑ g ∈ range nG, pol (2 * m) (Tc 0 0 g) k * Mono g (↑a) (↑b) (↑z) k
  revert k; refine samp (6 * m) (by degs) fun k hk => ?_
  --> k : ℕ;  hk : k < 6 * m + 1
  --> ⊢ ((1 - (↑a * ↑b + (↑z - ↑k / 2) ^ 2)) * (1 - (↑a * ↑b + (↑z + ↑k / 2) ^ 2))) ^ m = ∑ g ∈ range nG, pol (2 * m) (Tc 0 0 g) ↑k * Mono g ↑a ↑b ↑z ↑k
  have h := congrArg Complex.ofReal (of_ite ((F.2.2.2.2.2.2.2.2.1) k hk z hz b hb a ha)).1
  --> h : ↑(((1 - (↑a * ↑b + (↑z - ↑k / 2) ^ 2)) * (1 - (↑a * ↑b + (↑z + ↑k / 2) ^ 2))) ^ m) = ↑(∑ g ∈ range nG, Tt k 0 0 g * (fun g => mono g ↑a ↑b ↑z ↑k) g)
  simp only [Tt, Tv, mono] at h; casts h; /-> h : … ^ m = ∑ x ∈ range nG, (∑ x_1 ∈ range (2 * m + 1), ↑(Tc 0 0 x x_1) * ↑k ^ x_1) * (↑a ^ ge x 0 * ↑b ^ ge x 1 * ↑z ^ ge x 2 * (↑a * ↑b + ↑z ^ 2 + ↑k ^ 2 / 4) ^ ge x 3) -/ exact h

lemma id_products (F : Facts) {i j} (hi : i < nL) (hj : j < nL) (a b z k : ℂ) :
    Leg i (-b) (-a) (-(z + k / 2)) 1 (a * b + (z + k / 2) ^ 2) * Leg j a b (z - k / 2) 1 (a * b + (z - k / 2) ^ 2) =
    ∑ g ∈ range nG, pol (2 * m) (Tc i j g) k * Mono g a b z k := by
  revert a; refine samp (4 * m) (by degs) fun a ha => ?_
  --> a : ℕ;  ha : a < 4 * m + 1
  --> ⊢ Leg i (-b) (-↑a) (-(z + k / 2)) 1 (↑a * b + (z + k / 2) ^ 2) * Leg j (↑a) b (z - k / 2) 1 (↑a * b + (z - k / 2) ^ 2) = ∑ g ∈ range nG, pol (2 * m) (Tc i j g) k * Mono g (↑a) b z k
  revert b; refine samp (4 * m) (by degs) fun b hb => ?_
  --> b : ℕ;  hb : b < 4 * m + 1
  --> ⊢ Leg i (-↑b) (-↑a) (-(z + k / 2)) 1 (↑a * ↑b + (z + k / 2) ^ 2) * Leg j (↑a) (↑b) (z - k / 2) 1 (↑a * ↑b + (z - k / 2) ^ 2) = ∑ g ∈ range nG, pol (2 * m) (Tc i j g) k * Mono g (↑a) (↑b) z k
  revert z; refine samp (6 * m) (by degs) fun z hz => ?_
  --> z : ℕ;  hz : z < 6 * m + 1
  --> ⊢ Leg i (-↑b) (-↑a) (-(↑z + k / 2)) 1 (↑a * ↑b + (↑z + k / 2) ^ 2) * Leg j (↑a) (↑b) (↑z - k / 2) 1 (↑a * ↑b + (↑z - k / 2) ^ 2) = ∑ g ∈ range nG, pol (2 * m) (Tc i j g) k * Mono g (↑a) (↑b) (↑z) k
  revert k; refine samp (6 * m) (by degs) fun k hk => ?_
  --> k : ℕ;  hk : k < 6 * m + 1
  --> ⊢ Leg i (-↑b) (-↑a) (-(↑z + ↑k / 2)) 1 (↑a * ↑b + (↑z + ↑k / 2) ^ 2) * Leg j (↑a) (↑b) (↑z - ↑k / 2) 1 (↑a * ↑b + (↑z - ↑k / 2) ^ 2) = ∑ g ∈ range nG, pol (2 * m) (Tc i j g) ↑k * Mono g ↑a ↑b ↑z ↑k
  have h := congrArg Complex.ofReal ((of_ite ((F.2.2.2.2.2.2.2.2.1) k hk z hz b hb a ha)).2 i hi j hj)
  --> h : ↑((fun i => leg i (-↑b) (-↑a) (-(↑z + ↑k / 2)) 1 (↑a * ↑b + (↑z + ↑k / 2) ^ 2)) i * (fun i => leg i (↑a) (↑b) (↑z - ↑k / 2) 1 (↑a * ↑b + (↑z - ↑k / 2) ^ 2)) j) = ↑(∑ g ∈ range nG, Tt k i j g * (fun g => mono g ↑a ↑b ↑z ↑k) g)
  simp only [Tt, Tv, mono, leg] at h; casts h; exact h

def Bf (i u g : ℕ) (k : ℂ) : ℂ := pol dB (tr i u) k * pol dG (gm i u g) k
lemma id_grams (F : Facts) {f g} (hf : f < nG) (hg : g < nG) : ∀ k, pol dZ (Zc f g) k =
    ∑ i ∈ range nB, ∑ u ∈ range (sz i), Bf i u f (-k) * ∑ v ∈ range (sz i), gram i u v * Bf i v g k := by
  have : dZ = 2 * (dB + dG) := rfl
  refine samp dZ (by simp only [Bf, mul_sum]; degs) fun k hk => ?_
  --> k : ℕ;  hk : k < dZ + 1
  --> ⊢ pol dZ (Zc f g) ↑k = ∑ i ∈ range nB, ∑ u ∈ range (sz i), Bf i u f (-↑k) * ∑ v ∈ range (sz i), ↑(gram i u v) * Bf i v g ↑k
  have h := congrArg Complex.ofReal (of_ite ((F.2.2.2.2.2.2.2.2.2.2.2.1) k hk) f hf g hg)
  --> h : ↑(Zv k f g) = ↑(∑ i ∈ range nB, ∑ u ∈ range (sz i), (fun i g u => if u < sz i then Bv i u g (-↑k) else 0) i f u * (fun i g u => if u < sz i then ∑ v ∈ range (sz i), gram i u v * (fun i g u => if u < sz i then Bv i u g ↑k else 0) i g v else 0) i g u)
  simp +contextual only [← mem_range, if_true, Zv, Bv] at h; casts h; /-> h : ∑ x ∈ range (dZ + 1), ↑(Zc f g x) * ↑k ^ x = ∑ x ∈ range nB, ∑ x_1 ∈ range (sz x), ((∑ x_2 ∈ range (dB + 1), ↑(tr x x_1 x_2) * (-↑k) ^ x_2) * ∑ x_2 ∈ range (dG + 1), ↑(gm x x_1 f x_2) * (-↑k) ^ x_2) * ∑ x_2 ∈ range (sz x), ↑(gram x x_1 x_2) * ((∑ x_3 ∈ range (dB + 1), ↑(tr x x_2 x_3) * ↑k ^ x_3) * ∑ x_3 ∈ range (dG + 1), ↑(gm x x_2 g x_3) * ↑k ^ x_3) -/ exact h

def Wk (k : ℂ) (a c b d : ℕ) : ℂ := (if hel a + hel c = hel b + hel d then 1 else 0) *
  ∑ j ∈ range (n + 1), ∑ e ∈ range (min j (4 * m) + 1), Nc a c b d j e * En n j e (kap : ℂ) k
def Wr (k : ℂ) (f g : ℕ) : ℂ := ∑ a ∈ range nL, ∑ b ∈ range nL,
  (∑ c ∈ range nL, ∑ d ∈ range nL, Wk k a c b d * pol (2 * m) (Tc d c f) (-k)) * pol (2 * m) (Tc a b g) k
def Sr (k : ℂ) (f g : ℕ) : ℂ := pol dZ (Zc f g) k + (mu ^ 2 - k ^ 2) * Wr k f g -
  c0 * (kap ^ 2 - k ^ 2) ^ (n + 1) * (pol (2 * m) (Tc 0 0 f) (-k) * pol (2 * m) (Tc 0 0 g) k)
lemma id_match (F : Facts) {f g} (hf : f < nG) (hg : g < nG) : ∀ k, Sr k f g + Sr k g f = 0 := by
  have : dZ = 2 * (dB + dG) := rfl
  have := (F.2.2.2.2.2.2.2.2.2.2.1)
  --> this : n + 2 * m + 1 ≤ dB + dG
  have w : ∀ f g, IsP (2 * n + 4 * m) fun k => Wr k f g := fun f g => by
    --> hf : f✝ < nG;  hg : g✝ < nG  ⊢ IsP (2 * n + 4 * m) fun k => Wr k f g
    simp only [Wr, Wk, sum_mul, mul_sum]
    --> ⊢ IsP (2 * n + 4 * m) fun k => ∑ x ∈ range nL, ∑ x_1 ∈ range nL, ∑ x_2 ∈ range nL, ∑ x_3 ∈ range nL, ∑ x_4 ∈ range (n + 1), ∑ i ∈ range (min x_4 (4 * m) + 1), (if hel x + hel x_2 = hel x_1 + hel x_3 then 1 else 0) * (↑(Nc x x_2 x_1 x_3 x_4 i) * En n x_4 i (↑kap) k) * pol (2 * m) (Tc x_3 x_2 f) (-k) * pol (2 * m) (Tc x x_1 g) k
    refine .sum fun _ _ => .sum fun _ _ => .sum fun _ _ => .sum fun _ _ => .sum fun j _ => .sum fun e _ => ?_
    --> x✝⁸ : x✝⁹ < nL;  x✝⁶ : x✝⁷ < nL;  x✝⁴ : x✝⁵ < nL;  x✝² : x✝³ < nL;  j : ℕ;  x✝¹ : j < n + 1;  e : ℕ
    --> x✝ : e < min j (4 * m) + 1
    --> ⊢ IsP (2 * n + 4 * m) fun k => (if hel x✝⁹ + hel x✝⁵ = hel x✝⁷ + hel x✝³ then 1 else 0) * (↑(Nc x✝⁹ x✝⁵ x✝⁷ x✝³ j e) * En n j e (↑kap) k) * pol (2 * m) (Tc x✝³ x✝⁵ f) (-k) * pol (2 * m) (Tc x✝⁹ x✝⁷ g) k
    have := IsP.en (k := n) (j := j) (e := e) (by omega) (by omega) kap
    --> this : IsP (2 * n) fun x => En n j e (↑kap) x
    deg
  refine samp dZ (by have := w f g; have := w g f; simp only [Sr]; degs) fun k hk => ?_
  --> k : ℕ;  hk : k < dZ + 1  ⊢ Sr (↑k) f g + Sr (↑k) g f = 0
  have h := congrArg Complex.ofReal (of_ite ((F.2.2.2.2.2.2.2.2.2.2.2.2.1) k hk) f hf g hg)
  simp only [Zv, Tv, en] at h; casts h
  simp only [Sr, Wr, Wk, boole_mul]; exact h

lemma id_diagonal (F : Facts) (a b z k : ℂ) : ∑ f ∈ range nG, Mono f (-b) (-a) (-z) k * ∑ g ∈ range nG, pol dZ (Zc f g) k * Mono g a b z k =
    Diag (a * b + z ^ 2 + k ^ 2 / 4) z k := by
  have : dD = dZ + 8 * m := rfl
  revert a; refine samp (4 * m) (by simp only [mul_sum]; degs) fun a ha => ?_
  --> a : ℕ;  ha : a < 4 * m + 1
  --> ⊢ ∑ f ∈ range nG, Mono f (-b) (-↑a) (-z) k * ∑ g ∈ range nG, pol dZ (Zc f g) k * Mono g (↑a) b z k = Diag (↑a * b + z ^ 2 + k ^ 2 / 4) z k
  revert b; refine samp (4 * m) (by simp only [mul_sum]; degs) fun b hb => ?_
  --> b : ℕ;  hb : b < 4 * m + 1
  --> ⊢ ∑ f ∈ range nG, Mono f (-↑b) (-↑a) (-z) k * ∑ g ∈ range nG, pol dZ (Zc f g) k * Mono g (↑a) (↑b) z k = Diag (↑a * ↑b + z ^ 2 + k ^ 2 / 4) z k
  revert z; refine samp (8 * m) (by simp only [mul_sum]; degs) fun z hz => ?_
  --> z : ℕ;  hz : z < 8 * m + 1
  --> ⊢ ∑ f ∈ range nG, Mono f (-↑b) (-↑a) (-↑z) k * ∑ g ∈ range nG, pol dZ (Zc f g) k * Mono g (↑a) (↑b) (↑z) k = Diag (↑a * ↑b + ↑z ^ 2 + k ^ 2 / 4) (↑z) k
  revert k; refine samp (dZ + 16 * m) (by simp only [mul_sum]; degs) fun k hk => ?_
  --> k : ℕ;  hk : k < dZ + 16 * m + 1
  --> ⊢ ∑ f ∈ range nG, Mono f (-↑b) (-↑a) (-↑z) ↑k * ∑ g ∈ range nG, pol dZ (Zc f g) ↑k * Mono g ↑a ↑b ↑z ↑k = Diag (↑a * ↑b + ↑z ^ 2 + ↑k ^ 2 / 4) ↑z ↑k
  have h := congrArg Complex.ofReal (of_ite ((F.2.2.2.2.2.2.2.2.2.2.2.2.2.1) k hk z hz b hb a ha))
  --> h : ↑(∑ f ∈ range nG, mono f (-↑b) (-↑a) (-↑z) ↑k * ∑ g ∈ range nG, Zv k f g * (fun g => mono g ↑a ↑b ↑z ↑k) g) = ↑(Numerics.diag (↑a * ↑b + ↑z ^ 2 + ↑k ^ 2 / 4) (↑z) k)
  simp only [Zv, mono, Numerics.diag, Dv] at h; casts h; exact h

def null (c : ℕ) (z X : ℂ) : ℂ := (c + 1) * z ^ c - (1 + (-1) ^ c) / 2 * X ^ (c / 2)
lemma id_fractions (F : Facts) (X z k : ℂ) : (kap ^ 2 - k ^ 2) * (c1 * Diag (X + k * z + k ^ 2 / 2) (z + k / 2) k) =
    (kap ^ 2 - k ^ 2) * (∑ j ∈ range (2 * m), (∑ v ∈ range (n + 2), pol (4 * m) (cp v j) X * pol (n + 1) (kp v) (k ^ 2)) * pol (2 * m) (xp j) (X + 2 * k * z + k ^ 2) +
      (1 - (X + 2 * k * z + k ^ 2)) ^ (2 * m) * ∑ c ∈ range (2 * m + 1), (∑ b ∈ range (2 * n + 1), pol (4 * m) (cn b c) X * k ^ b) * null c z X +
      (mu ^ 2 - k ^ 2) * (kap ^ 2 - k ^ 2) ^ (n + 1) * ∑ c ∈ range (2 * m - 1), ∑ b ∈ range (2 * m - 1 - c), pol (4 * m) (cq b c) X * ((X + 2 * k * z + k ^ 2) ^ b * ((c + 1) * (X + k * z) ^ c))) +
    (1 - (X + 2 * k * z + k ^ 2)) ^ (2 * m) * ∑ v ∈ range (n + 2), pol (4 * m) (cr v) X * ((kap + ka v) ^ (v - 1 + 1) * pol (n + 1) (kp v) (k ^ 2)) := by
  have : dK = dD + 8 * m + 2 * n + 4 := rfl
  have add : ∀ {d f g h i}, IsP d f ∧ IsP d g → IsP d h ∧ IsP d i → IsP d fun x => f x + g x + h x + i x := fun a b => (((a.1.add a.2).add b.1).add b.2).mono (by simp)
  revert X; refine samp (7 * m) ⟨by deg, by
    --> ⊢ IsP (7 * m) fun X => …
    simp only [mul_add ((kap : ℂ) ^ 2 - _), mul_sum, sum_mul, null]; exact add (by degs) (by degs)⟩ fun X hX => ?_
  --> X : ℕ;  hX : X < 7 * m + 1  ⊢ (long)
  revert z; refine samp (4 * m) ⟨by deg, by
    simp only [mul_add ((kap : ℂ) ^ 2 - _), mul_sum, sum_mul, null]; exact add (by degs) (by degs)⟩ fun z hz => ?_
  --> z : ℕ;  hz : z < 4 * m + 1  ⊢ (long)
  revert k; refine samp dK ⟨by deg, by
    simp only [mul_add ((kap : ℂ) ^ 2 - _), mul_sum, sum_mul, null]; exact add (by degs) (by degs)⟩ fun k hk => ?_
  --> k : ℕ;  hk : k < dK + 1  ⊢ (long)
  have h := congrArg Complex.ofReal (of_ite ((F.2.2.2.2.2.2.2.2.2.2.2.2.2.2.2.2.2.2.2.1) k hk X hX) z hz)
  simp only [Numerics.diag, Dv, Cp, Cr, Cq, KP, XP] at h; casts h; exact h

def ry (e j : ℕ) : ℝ := rz e j / j.factorial
lemma id_ry (F : Facts) {e} (he : e < 2 * m - 1) : ∀ X : ℂ, X ^ e * (1 - X) = ∑ j ∈ range (2 * m), ry e j * 2 ^ (j + 1) * pol (2 * m) (xp j) X := by
  refine samp (2 * m) (by degs) fun X hX => ?_
  --> X : ℕ;  hX : X < 2 * m + 1
  --> ⊢ ↑X ^ e * (1 - ↑X) = ∑ j ∈ range (2 * m), ↑(ry e j) * 2 ^ (j + 1) * pol (2 * m) (xp j) ↑X
  have h := congrArg Complex.ofReal ((F.2.2.2.2.2.2.2.2.2.2.2.2.2.2.2.2.2.1) e he X hX)
  --> h : ↑(↑X ^ e * (1 - ↑X)) = ↑(∑ j ∈ range (2 * m), rz e j * 2 ^ (j + 1) * XP j ↑X / ↑j.factorial)
  simp only [XP] at h; casts h
  --> h : ↑X ^ e * (1 - ↑X) = ∑ x ∈ range (2 * m), (↑(rz e x) * 2 ^ (x + 1) * ∑ x_1 ∈ range (2 * m + 1), ↑(xp x x_1) * ↑X ^ x_1) / ↑x.factorial
  exact h.trans (sum_congr rfl fun j _ => by simp only [ry, pol]; push_cast; /-> j : ℕ;  x✝ : j ∈ range (2 * m)  ⊢ (↑(rz e j) * 2 ^ (j + 1) * ∑ x ∈ range (2 * m + 1), ↑(xp j x) * ↑X ^ x) / ↑j.factorial = ↑(rz e j) / ↑j.factorial * 2 ^ (j + 1) * ∑ x ∈ range (2 * m + 1), ↑(xp j x) * ↑X ^ x -/ ring)

lemma id_ct (F : Facts) : ∀ X : ℂ, pol (4 * m) ct X = ∑ v ∈ range (n + 2), pol (4 * m) (cr v) X * (v - 1).factorial +
    ∑ c ∈ range (2 * m - 1), ∑ b ∈ range (2 * m - 1 - c), pol (4 * m) (cq b c) X * ((1 + (-1) ^ c) / 2 * X ^ (c / 2) * ∑ j ∈ range (2 * m), (ry (b + c / 2) j : ℂ) * j.factorial) := by
  have add : ∀ {d f g}, IsP d f ∧ IsP d g → IsP d fun x => f x + g x := fun a => (a.1.add a.2).mono (by simp)
  refine samp (5 * m) ⟨by deg, add (by degs)⟩ fun X hX => ?_
  --> X : ℕ;  hX : X < 5 * m + 1
  --> ⊢ pol (4 * m) ct ↑X = ∑ v ∈ range (n + 2), pol (4 * m) (cr v) ↑X * ↑(v - 1).factorial + ∑ c ∈ range (2 * m - 1), ∑ b ∈ range (2 * m - 1 - c), pol (4 * m) (cq b c) ↑X * ((1 + (-1) ^ c) / 2 * ↑X ^ (c / 2) * …)
  have h := congrArg Complex.ofReal ((F.2.2.2.2.2.2.2.2.2.2.2.2.2.2.2.2.2.2.1) X hX)
  --> h : ↑(Ct ↑X) = ↑(∑ v ∈ range (n + 2), Cr v ↑X * ↑(v - 1).factorial + ∑ c ∈ range (2 * m - 1), ∑ b ∈ range (2 * m - 1 - c), Cq b c ↑X * ((1 + (-1) ^ c) / 2 * ↑X ^ (c / 2) * ∑ j ∈ range (2 * m), rz (b + c / 2) j))
  simp only [Ct, Cr, Cq] at h; casts h
  --> h : ∑ x ∈ range (4 * m + 1), ↑(ct x) * ↑X ^ x = ∑ x ∈ range (n + 2), (∑ x_1 ∈ range (4 * m + 1), ↑(cr x x_1) * ↑X ^ x_1) * ↑(x - 1).factorial + ∑ x ∈ range (2 * m - 1), ∑ x_1 ∈ range (2 * m - 1 - x), (∑ x_2 ∈ range (4 * m + 1), ↑(cq x_1 x x_2) * ↑X ^ x_2) * ((1 + (-1) ^ x) / 2 * ↑X ^ (x / 2) * ∑ i ∈ range (2 * m), ↑(rz (x_1 + x / 2) i))
  have r : ∀ e j, (ry e j : ℂ) * j.factorial = rz e j := fun e j => by simp [ry, Nat.factorial_ne_zero]
  simp only [r]; /-> ⊢ pol (4 * m) ct ↑X = … + ∑ x ∈ range (2 * m - 1), ∑ x_1 ∈ range (2 * m - 1 - x), pol (4 * m) (cq x_1 x) ↑X * ((1 + (-1) ^ x) / 2 * ↑X ^ (x / 2) * ∑ x_2 ∈ range (2 * m), ↑(rz (x_1 + x / 2) x_2)) -/ exact h

lemma phi_family {P Q : ℂ → ℂ} {d i D : ℕ} {a : ℝ} (ha : 0 < a) (p : IsP d (fun k => P (k ^ 2)) ∧ IsP d fun k => Q (k ^ 2)) (l : d + 2 * i + 2 < D)
    (h : ∀ k : ℕ, k < D → P (k ^ 2) * (a ^ 2 - k ^ 2) ^ (i + 1) = Q (k ^ 2) * En i i 0 (a : ℂ) k) (k : Space) :
    P (-‖k‖ ^ 2) = Q (-‖k‖ ^ 2) * Phi a i k := by
  obtain ⟨p, q⟩ := p
  --> p : IsP d fun k => P (k ^ 2);  q : IsP d fun k => Q (k ^ 2)
  have e := IsP.en (le_refl i) (Nat.zero_le _) a
  --> e : IsP (2 * i) fun x => En i i 0 (↑a) x
  have : ∀ k : ℂ, P (k ^ 2) * (a ^ 2 - k ^ 2) ^ (i + 1) = Q (k ^ 2) * En i i 0 (a : ℂ) k := samp (d + 2 * i + 2) (by degs) fun k hk => h k (by omega)
  have := this (‖k‖ * Complex.I)
  --> this : P ((↑‖k‖ * Complex.I) ^ 2) * (↑a ^ 2 - (↑‖k‖ * Complex.I) ^ 2) ^ (i + 1) = Q ((↑‖k‖ * Complex.I) ^ 2) * En i i 0 (↑a) (↑‖k‖ * Complex.I)
  simp only [mul_pow, Complex.I_sq, mul_neg_one, sub_neg_eq_add] at this
  --> this : P (-↑‖k‖ ^ 2) * (↑a ^ 2 + ↑‖k‖ ^ 2) ^ (i + 1) = Q (-↑‖k‖ ^ 2) * En i i 0 (↑a) (↑‖k‖ * Complex.I)
  rw [Phi, ← mul_div_assoc, ← this, mul_div_cancel_right₀]; norm_cast; /-> ⊢ ¬(a ^ 2 + ‖k‖ ^ 2) ^ (i + 1) = 0 -/ positivity

lemma mu_pos (F : Facts) : 0 < mu := (F.1).2.1
lemma kap_pos (F : Facts) : 0 < kap := (mu_pos F).trans (F.1).2.2.1
lemma ka_pos (F : Facts) (v) : 0 < ka v := by unfold ka; split_ifs; /-> h✝ : v = 0  ⊢ 0 < mu -/ exacts [mu_pos F, kap_pos F]
def denK (k : ℝ) : ℝ := (mu ^ 2 + k ^ 2) * (kap ^ 2 + k ^ 2) ^ (n + 1)
lemma denK_pos (F : Facts) (k) : 0 < denK k := by have := mu_pos F; have := kap_pos F; unfold denK; /-> this✝ : 0 < mu;  this : 0 < kap  ⊢ 0 < (mu ^ 2 + k ^ 2) * (kap ^ 2 + k ^ 2) ^ (n + 1) -/ positivity

lemma id_KP (F : Facts) {v} (hv : v < n + 2) (k : Space) : pol (n + 1) (kp v) (-‖k‖ ^ 2) = denK ‖k‖ * Phi (ka v) (v - 1) k := by
  refine (phi_family (Q := fun X => (mu ^ 2 - X) * (kap ^ 2 - X) ^ (n + 1)) (d := 2 * n + 4) (D := 4 * n + 7) (i := v - 1) (ka_pos F v)
    (by degs) (by omega) (fun k hk => ?_) k).trans (by simp [denK])
  --> k : ℕ;  hk : k < 4 * n + 7
  --> ⊢ pol (n + 1) (kp v) (↑k ^ 2) * (↑(ka v) ^ 2 - ↑k ^ 2) ^ (v - 1 + 1) = (↑mu ^ 2 - ↑k ^ 2) * (↑kap ^ 2 - ↑k ^ 2) ^ (n + 1) * En (v - 1) (v - 1) 0 ↑(ka v) ↑k
  have h := congrArg Complex.ofReal ((F.2.2.2.2.2.2.2.2.2.2.2.2.2.2.1) v hv k hk)
  --> h : ↑(KP v (↑k ^ 2) * (ka v ^ 2 - ↑k ^ 2) ^ (v - 1 + 1)) = ↑((mu ^ 2 - ↑k ^ 2) * (kap ^ 2 - ↑k ^ 2) ^ (n + 1) * en (v - 1) (v - 1) 0 (ka v) ↑k)
  simp only [KP, en] at h; casts h; /-> h : (∑ x ∈ range (n + 1 + 1), ↑(kp v x) * (↑k ^ 2) ^ x) * (↑(ka v) ^ 2 - ↑k ^ 2) ^ (v - 1 + 1) = (↑mu ^ 2 - ↑k ^ 2) * (↑kap ^ 2 - ↑k ^ 2) ^ (n + 1) * ∑ x ∈ range (0 + 1), ∑ x_1 ∈ range (v - 1 - 0 + 1), ↑(Nat.choose 0 x) * ↑((v - 1 - 0).choose x_1) * (-1) ^ (0 - x) * ↑(x + x_1).factorial * ↑(v - 1 - (x + x_1)).factorial * (↑(ka v) + ↑k) ^ (v - 1 - (x + x_1)) * (↑(ka v) - ↑k) ^ (v - 1 - (v - 1 - (x + x_1))) -/ exact h
lemma id_XP (F : Facts) {j} (hj : j < 2 * m) (k : Space) : pol (2 * m) (xp j) (-‖k‖ ^ 2) = (1 + ‖k‖ ^ 2) ^ (2 * m) * Phi 1 j k := by
  refine (phi_family (Q := fun X => (1 - X) ^ (2 * m)) (d := 4 * m) (D := 8 * m + 1) (i := j) one_pos (by degs) (by omega) (fun k hk => ?_) k).trans (by simp)
  --> k : ℕ;  hk : k < 8 * m + 1
  --> ⊢ pol (2 * m) (xp j) (↑k ^ 2) * (↑1 ^ 2 - ↑k ^ 2) ^ (j + 1) = (1 - ↑k ^ 2) ^ (2 * m) * En j j 0 ↑1 ↑k
  have h := congrArg Complex.ofReal ((F.2.2.2.2.2.2.2.2.2.2.2.2.2.2.2.1) j hj k hk)
  --> h : ↑(XP j (↑k ^ 2) * (1 - ↑k ^ 2) ^ (j + 1)) = ↑((1 - ↑k ^ 2) ^ (2 * m) * en j j 0 1 ↑k)
  simp only [XP, en] at h; casts h; rw [Complex.ofReal_one, one_pow]; exact h
lemma id_RP (F : Facts) {v j} (hv : v < n + 2) (hj : j < 2 * m) (e : v - 1 + j ≠ 0) (k : Space) :
    pol (n + 4 * m) (rp v j) (-‖k‖ ^ 2) = denR (-‖k‖ ^ 2) * Phi (ka v + 1) (v - 1 + j - 1) k := by
  refine (phi_family (Q := fun X => ((mu + 1) ^ 2 - X) ^ (2 * m) * ((kap + 1) ^ 2 - X) ^ (n + 2 * m)) (d := 2 * n + 8 * m) (D := 4 * n + 12 * m + 1)
    (i := v - 1 + j - 1) (add_pos (ka_pos F v) one_pos) (by degs) (by omega) (fun k hk => ?_) k).trans (by simp [denR])
  --> k : ℕ;  hk : k < 4 * n + 12 * m + 1
  --> ⊢ pol (n + 4 * m) (rp v j) (↑k ^ 2) * (↑(ka v + 1) ^ 2 - ↑k ^ 2) ^ (v - 1 + j - 1 + 1) = ((↑mu + 1) ^ 2 - ↑k ^ 2) ^ (2 * m) * ((↑kap + 1) ^ 2 - ↑k ^ 2) ^ (n + 2 * m) * En (v - 1 + j - 1) (v - 1 + j - 1) 0 ↑(ka v + 1) ↑k
  have h := congrArg Complex.ofReal (((F.2.2.2.2.2.2.2.2.2.2.2.2.2.2.2.2.1) v hv j hj k hk).resolve_left e)
  --> h : ↑(RP v j (↑k ^ 2) * ((ka v + 1) ^ 2 - ↑k ^ 2) ^ (v - 1 + j - 1 + 1)) = ↑(denR (↑k ^ 2) * en (v - 1 + j - 1) (v - 1 + j - 1) 0 (ka v + 1) ↑k)
  simp only [RP, en, denR] at h; casts h; rw [Complex.ofReal_add, Complex.ofReal_one]; /-> ⊢ pol (n + 4 * m) (rp v j) (↑k ^ 2) * ((↑(ka v) + 1) ^ 2 - ↑k ^ 2) ^ (v - 1 + j - 1 + 1) = … * En (v - 1 + j - 1) (v - 1 + j - 1) 0 (↑(ka v) + 1) ↑k -/ exact h
end CB
end

noncomputable section
namespace CB
open MeasureTheory Filter Topology Finset Numerics
open scoped RealInnerProductSpace ComplexConjugate Real
open Complex (I)

/-! ### The nonnegative pair operator -/
section
variable {α : Type*} {f g : α → ℂ}
def Bd (f : α → ℂ) : Prop := ∃ C, ∀ x, ‖f x‖ ≤ C
lemma Bd.const (c : ℂ) : Bd fun _ : α => c := ⟨_, fun _ => le_rfl⟩
lemma Bd.mul : Bd f → Bd g → Bd fun x => f x * g x | ⟨_, a⟩, ⟨_, b⟩ => ⟨_, fun x => norm_mul_le_of_le (a x) (b x)⟩
lemma Bd.pow (k : ℕ) : Bd f → Bd fun x => f x ^ k | ⟨C, a⟩ => ⟨C ^ k, fun x => by rw [norm_pow]; gcongr; /-> ⊢ ‖f x‖ ≤ C -/ exact a x⟩
lemma Bd.comp {β : Type*} (T : β → α) : Bd f → Bd fun x => f (T x) | ⟨C, a⟩ => ⟨C, fun _ => a _⟩
lemma Bd.congr (h : Bd f) (e : ∀ x, f x = g x) : Bd g := funext e ▸ h
lemma Bd.sum {k : ℕ} {f : ℕ → α → ℂ} (h : ∀ i < k, Bd (f i)) : Bd fun x => ∑ i ∈ range k, f i x := by
  choose! C hC using h
  --> C : ℕ → ℝ;  hC : ∀ i < k, ∀ (x : α), ‖f i x‖ ≤ C i
  exact ⟨_, fun x => norm_sum_le_of_le _ fun i hi => hC i (mem_range.1 hi) x⟩
lemma Bd.div {g : α → ℝ} (h : ∀ x, ‖f x‖ ≤ g x) : Bd fun x => f x / g x :=
  ⟨1, fun x => by rw [norm_div, Complex.norm_real]; /-> ⊢ ‖f x‖ / ‖g x‖ ≤ 1 -/ exact div_le_one_of_le₀ ((h x).trans (le_abs_self _)) (norm_nonneg _)⟩
lemma Bd.pol (k c) {g : α → ℝ} (h : ∀ e ≤ k, ∀ x, ‖f x‖ ^ e ≤ g x) : Bd fun x => pol k c (f x) / g x := by
  simp only [CB.pol, sum_div, mul_div_assoc]
  --> ⊢ Bd fun x => ∑ x_1 ∈ range (k + 1), ↑(c x_1) * (f x ^ x_1 / ↑(g x))
  exact .sum fun e he => (Bd.const _).mul (.div fun x => by rw [norm_pow]; /-> e : ℕ;  he : e < k + 1;  x : α  ⊢ ‖f x‖ ^ e ≤ g x -/ exact h e (by omega) x)
end

def lg (q : Space) (i : ℕ) : ℂ := Leg i (I * tv q) (I * conj (tv q)) (I * q 2) 1 (-‖q‖ ^ 2) / (1 + ‖q‖ ^ 2) ^ m
lemma Leg_scale (F : Facts) {i} (hi : i < nL) (a b z o X c : ℂ) : Leg i (a / c) (b / c) (z / c) (o / c) X = Leg i a b z o X / c ^ m := by
  rw [Leg, Leg, mul_div_assoc, sum_div]; congr 1; refine sum_congr rfl fun s hs => ?_
  --> s : ℕ;  hs : s ∈ range 2
  --> ⊢ ↑(hc i s) * ((a / c) ^ he i s 0 * (b / c) ^ he i s 1 * (z / c) ^ he i s 2 * (o / c) ^ he i s 3) = ↑(hc i s) * (a ^ he i s 0 * b ^ he i s 1 * z ^ he i s 2 * o ^ he i s 3) / c ^ m
  rw [← ((F.2.1) i hi s (mem_range.1 hs)).1]; simp only [div_pow]; /-> ⊢ ↑(hc i s) * (a ^ he i s 0 / c ^ he i s 0 * (b ^ he i s 1 / c ^ he i s 1) * (z ^ he i s 2 / c ^ he i s 2) * (o ^ he i s 3 / c ^ he i s 3)) = … / c ^ (he i s 0 + he i s 1 + he i s 2 + he i s 3) -/ ring
lemma bd_lg (F : Facts) {i} (hi : i < nL) : Bd fun q => lg q i := by
  simp only [lg, Leg, pol, sum_mul_sum, sum_div]
  --> ⊢ Bd fun q => ∑ x ∈ range (m + 1), ∑ i_1 ∈ range 2, ↑(rad i x) * (-↑‖q‖ ^ 2) ^ x * (↑(hc i i_1) * ((I * tv q) ^ he i i_1 0 * (I * (starRingEnd ℂ) (tv q)) ^ he i i_1 1 * (I * ↑(q.ofLp 2)) ^ he i i_1 2 * 1 ^ he i i_1 3)) / (1 + ↑‖q‖ ^ 2) ^ m
  refine .sum fun e he' => .sum fun s hs => ?_
  --> e : ℕ;  he' : e < m + 1;  s : ℕ;  hs : s < 2
  --> ⊢ Bd fun q => ↑(rad i e) * (-↑‖q‖ ^ 2) ^ e * (↑(hc i s) * ((I * tv q) ^ he i s 0 * (I * (starRingEnd ℂ) (tv q)) ^ he i s 1 * (I * ↑(q.ofLp 2)) ^ he i s 2 * 1 ^ he i s 3)) / (1 + ↑‖q‖ ^ 2) ^ m
  obtain ⟨tot, -, h⟩ := (F.2.1) i hi s hs
  --> tot : he i s 0 + he i s 1 + he i s 2 + he i s 3 = m;  h : ∀ e < m + 1, rad i e = 0 ∨ e ≤ he i s 3
  rcases h e he' with h | h
  --> h : rad i e = 0
  · simpa [h] using Bd.const 0
  --> h : e ≤ he i s 3
  obtain ⟨k, hk⟩ := Nat.exists_eq_add_of_le h
  --> k : ℕ;  hk : he i s 3 = e + k
  have b : ∀ q : Space, ‖tv q‖ ≤ 1 + ‖q‖ ^ 2 := fun q => by nlinarith [norm_tv q, sq_nonneg (q 2), sq_nonneg (‖tv q‖ - 1)]
  have b1 := Bd.div (f := fun q => I * tv q) (g := fun q => 1 + ‖q‖ ^ 2) (by simpa using b)
  --> b1 : Bd fun x => I * tv x / ↑(1 + ‖x‖ ^ 2)
  have b2 := Bd.div (f := fun q => I * conj (tv q)) (g := fun q => 1 + ‖q‖ ^ 2) (by simpa using b)
  --> b2 : Bd fun x => I * (starRingEnd ℂ) (tv x) / ↑(1 + ‖x‖ ^ 2)
  have b3 := Bd.div (f := fun q : Space => I * q 2) (g := fun q => 1 + ‖q‖ ^ 2) fun q => by simp; /-> q : Space  ⊢ |q.ofLp 2| ≤ 1 + ‖q‖ ^ 2 -/ nlinarith [abs_two q, sq_nonneg (‖q‖ - 1)]
  --> b3 : Bd fun x => I * ↑(x.ofLp 2) / ↑(1 + ‖x‖ ^ 2)
  have b4 := Bd.div (f := fun q : Space => -‖q‖ ^ 2) (g := fun q => 1 + ‖q‖ ^ 2) (by simp)
  --> b4 : Bd fun x => -↑‖x‖ ^ 2 / ↑(1 + ‖x‖ ^ 2)
  have b5 := Bd.div (f := fun q : Space => 1) (g := fun q => 1 + ‖q‖ ^ 2) (by simp)
  --> b5 : Bd fun x => 1 / ↑(1 + ‖x‖ ^ 2)
  refine ((((((Bd.const (rad i e * hc i s)).mul (b1.pow (he i s 0))).mul (b2.pow (he i s 1))).mul (b3.pow (he i s 2))).mul (b4.pow e)).mul (b5.pow k)).congr fun q => ?_
  --> q : Space
  --> ⊢ ↑(rad i e) * ↑(hc i s) * (I * tv q / ↑(1 + ‖q‖ ^ 2)) ^ he i s 0 * (I * (starRingEnd ℂ) (tv q) / ↑(1 + ‖q‖ ^ 2)) ^ he i s 1 * (I * ↑(q.ofLp 2) / ↑(1 + ‖q‖ ^ 2)) ^ he i s 2 * (-↑‖q‖ ^ 2 / ↑(1 + ‖q‖ ^ 2)) ^ e * (1 / ↑(1 + ‖q‖ ^ 2)) ^ k = …
  rw [← tot, hk]; push_cast; generalize (1 + ‖q‖ ^ 2 : ℂ) = D; simp only [div_pow, one_pow]; /-> D : ℂ  ⊢ ↑(rad i e) * ↑(hc i s) * ((I * tv q) ^ he i s 0 / D ^ he i s 0) * (… / D ^ he i s 1) * ((I * ↑(q.ofLp 2)) ^ he i s 2 / D ^ he i s 2) * ((-↑‖q‖ ^ 2) ^ e / D ^ e) * (1 / D ^ k) = ↑(rad i e) * (-↑‖q‖ ^ 2) ^ e * (↑(hc i s) * ((I * tv q) ^ he i s 0 * (I * (starRingEnd ℂ) (tv q)) ^ he i s 1 * (I * ↑(q.ofLp 2)) ^ he i s 2 * 1)) / D ^ (he i s 0 + he i s 1 + he i s 2 + (e + k)) -/ ring

def rotZ (u : ℂ) (q : Space) : Space := mk (u * tv q) (q 2)
def mirror (q : Space) : Space := mk (conj (tv q)) (q 2)
def rotY (t : ℝ) (q : Space) : Space := mk ((tv q - t ^ 2 * conj (tv q) - 2 * t * q 2) / (1 + t ^ 2 : ℝ)) ((2 * t * (tv q).re + (1 - t ^ 2) * q 2) / (1 + t ^ 2))
def Keeps (f : Space → Space) : Prop := ∀ x y, ⟪f x, f y⟫ = ⟪x, y⟫
lemma Keeps.norm {f} (h : Keeps f) (x) : ‖f x‖ = ‖x‖ := by rw [norm_eq_sqrt_real_inner, h, ← norm_eq_sqrt_real_inner]
lemma keeps_rotZ {u : ℂ} (h : ‖u‖ = 1) : Keeps (rotZ u) := fun x y => by
  --> ⊢ ⟪rotZ u x, rotZ u y⟫ = ⟪x, y⟫
  simp only [inner_tv, rotZ, tv_mk, mk_two, map_mul]; rw [mul_mul_mul_comm, Complex.mul_conj', h]; /-> ⊢ (↑1 ^ 2 * (tv x * (starRingEnd ℂ) (tv y))).re + x.ofLp 2 * y.ofLp 2 = (tv x * (starRingEnd ℂ) (tv y)).re + x.ofLp 2 * y.ofLp 2 -/ simp
lemma keeps_mirror : Keeps mirror := fun x y => by simp [inner_tv, mirror]
lemma keeps_rotY (t) : Keeps (rotY t) := fun x y => by
  --> ⊢ ⟪rotY t x, rotY t y⟫ = ⟪x, y⟫
  simp only [inner_tv, rotY, tv_mk, mk_two, Complex.mul_re, Complex.conj_re, Complex.conj_im, Complex.div_ofReal_re, Complex.div_ofReal_im]
  simp [← Complex.ofReal_pow]; field_simp; /-> ⊢ ((tv x).re * (1 - t ^ 2) - t * 2 * x.ofLp 2) * ((1 - t ^ 2) * (tv y).re - t * 2 * y.ofLp 2) + (1 + t ^ 2) ^ 2 * (tv x).im * (tv y).im + ((tv x).re * t * 2 + (1 - t ^ 2) * x.ofLp 2) * (t * 2 * (tv y).re + (1 - t ^ 2) * y.ofLp 2) = (1 + t ^ 2) ^ 2 * ((tv x).re * (tv y).re + (tv x).im * (tv y).im + x.ofLp 2 * y.ofLp 2) -/ ring

lemma lg_rotZ (F : Facts) {i} (hi : i < nL) {u : ℂ} (h : ‖u‖ = 1) (q) : lg (rotZ u q) i = u ^ hel i / u ^ m * lg q i := by
  have u0 : u ≠ 0 := by rintro rfl; /-> h : ‖0‖ = 1  ⊢ False -/ simp at h
  rw [lg, lg, (keeps_rotZ h).norm, ← mul_div_assoc]; congr 1
  --> ⊢ Leg i (I * tv (rotZ u q)) (I * (starRingEnd ℂ) (tv (rotZ u q))) (I * ↑((rotZ u q).ofLp 2)) 1 (-↑‖q‖ ^ 2) = u ^ hel i / u ^ m * Leg i (I * tv q) (I * (starRingEnd ℂ) (tv q)) (I * ↑(q.ofLp 2)) 1 (-↑‖q‖ ^ 2)
  simp only [Leg, mul_sum]; refine sum_congr rfl fun s hs => ?_
  --> s : ℕ;  hs : s ∈ range 2
  --> ⊢ pol m (rad i) (-↑‖q‖ ^ 2) * (↑(hc i s) * ((I * tv (rotZ u q)) ^ he i s 0 * … ^ he i s 1 * (I * ↑((rotZ u q).ofLp 2)) ^ he i s 2 * 1 ^ he i s 3)) = u ^ hel i / u ^ m * (pol m (rad i) (-↑‖q‖ ^ 2) * (↑(hc i s) * ((I * tv q) ^ he i s 0 * (I * (starRingEnd ℂ) (tv q)) ^ he i s 1 * (I * ↑(q.ofLp 2)) ^ he i s 2 * 1 ^ he i s 3)))
  have e : u ^ hel i / u ^ m = u ^ he i s 0 / u ^ he i s 1 := by
    rw [div_eq_div_iff (pow_ne_zero _ u0) (pow_ne_zero _ u0), ← pow_add, ← pow_add, ((F.2.1) i hi s (mem_range.1 hs)).2.1]
  simp only [rotZ, tv_mk, mk_two, map_mul, ← Complex.inv_eq_conj h, e]; /-> ⊢ pol m (rad i) (-↑‖q‖ ^ 2) * (↑(hc i s) * ((I * (u * tv q)) ^ he i s 0 * (I * (u⁻¹ * (starRingEnd ℂ) (tv q))) ^ he i s 1 * (I * ↑(q.ofLp 2)) ^ he i s 2 * 1 ^ he i s 3)) = u ^ he i s 0 / u ^ he i s 1 * … -/ ring

def dm (t : ℝ) (j s : ℕ) : ℂ := pol (2 * m) (dc j s) t / ((1 + t ^ 2) ^ m : ℝ)
lemma lg_rotY (F : Facts) {i} (hi : i < nL) (t q) :
    lg (rotY t q) i = ∑ j ∈ range nL, ∑ s ∈ range (cnt j), if src j s = i then dm t j s * lg q j else 0 := by
  have h := id_turn F hi (I * tv q) (I * conj (tv q)) (I * q 2) t (-‖q‖ ^ 2)
  have t0 : (1 + t ^ 2 : ℂ) ≠ 0 := by norm_cast; /-> ⊢ ¬1 + t ^ 2 = 0 -/ positivity
  have h := congrArg (· / (1 + t ^ 2 : ℂ) ^ m / (1 + ‖q‖ ^ 2) ^ m) h
  simp only [sum_div] at h
  rw [← Leg_scale F hi] at h
  refine Eq.trans ?_ (h.trans (sum_congr rfl fun j _ => sum_congr rfl fun s _ => ?_))
  --> ⊢ lg (rotY t q) i = Leg i ((I * tv q - ↑t ^ 2 * (I * (starRingEnd ℂ) (tv q)) - 2 * ↑t * (I * ↑(q.ofLp 2))) / (1 + ↑t ^ 2)) ((I * (starRingEnd ℂ) (tv q) - ↑t ^ 2 * (I * tv q) - 2 * ↑t * (I * ↑(q.ofLp 2))) / (1 + ↑t ^ 2)) ((↑t * (I * tv q + I * (starRingEnd ℂ) (tv q)) + (1 - ↑t ^ 2) * (I * ↑(q.ofLp 2))) / (1 + ↑t ^ 2)) ((1 + ↑t ^ 2) / (1 + ↑t ^ 2)) (-↑‖q‖ ^ 2) / (1 + ↑‖q‖ ^ 2) ^ m
  · rw [lg, (keeps_rotY t).norm, div_self t0]; /-> ⊢ Leg i (I * tv (rotY t q)) (I * (starRingEnd ℂ) (tv (rotY t q))) (I * ↑((rotY t q).ofLp 2)) 1 (-↑‖q‖ ^ 2) / (1 + ↑‖q‖ ^ 2) ^ m = Leg i … … … 1 (-↑‖q‖ ^ 2) / (1 + ↑‖q‖ ^ 2) ^ m -/ congr 2 <;> simp [rotY, Complex.re_eq_add_conj, map_ofNat] <;> ring
  --> j : ℕ;  x✝¹ : j ∈ range nL;  s : ℕ;  x✝ : s ∈ range (cnt j)
  --> ⊢ (if src j s = i then 1 else 0) * (pol (2 * m) (dc j s) ↑t * Leg j (I * tv q) (I * (starRingEnd ℂ) (tv q)) (I * ↑(q.ofLp 2)) 1 (-↑‖q‖ ^ 2)) / (1 + ↑t ^ 2) ^ m / (1 + ↑‖q‖ ^ 2) ^ m = …
  · split_ifs <;> simp [dm, lg]; /-> h✝ : src j s = i  ⊢ pol (2 * m) (dc j s) ↑t * … / (1 + ↑t ^ 2) ^ m / (1 + ↑‖q‖ ^ 2) ^ m = pol (2 * m) (dc j s) ↑t / (1 + ↑t ^ 2) ^ m * (Leg j (I * tv q) (I * (starRingEnd ℂ) (tv q)) (I * ↑(q.ofLp 2)) 1 (-↑‖q‖ ^ 2) / (1 + ↑‖q‖ ^ 2) ^ m) -/ ring

def form (M : ℕ → ℕ → ℕ → ℕ → ℂ) (u v w x : ℕ → ℂ) : ℂ :=
  ∑ a ∈ range nL, ∑ c ∈ range nL, ∑ b ∈ range nL, ∑ d ∈ range nL, M a c b d * (u a * v c * w b * x d)
def kern (M : ℕ → ℕ → ℕ → ℕ → ℂ) (p' q' p q : Space) : ℂ := form M (fun i => conj (lg p' i)) (fun i => conj (lg q' i)) (lg p) (lg q)
def K0 (r : ℝ) := kern fun a c b d => pol n (Mc · a c b d) r
def amp (h s : ℕ) (r : ℝ) (p q : Space) : ℂ :=
  ∑ a ∈ range nL, ∑ c ∈ range nL, (if hel a + hel c = h then 1 else 0) * lg p a * lg q c * pol dA (Ac h s (pidx a c)) r

lemma sum_swap2 {s : Finset ℕ} {t : ℕ → Finset ℕ} {u : Finset ℕ} (f : ℕ → ℕ → ℕ → ℂ) :
    ∑ a ∈ s, ∑ b ∈ t a, ∑ c ∈ u, f a b c = ∑ c ∈ u, ∑ a ∈ s, ∑ b ∈ t a, f a b c := (sum_congr rfl fun _ _ => sum_comm).trans sum_comm

lemma K0_sos (F : Facts) (r p' q' p q) : K0 r p' q' p q =
    ∑ h ∈ range (4 * m + 1), ∑ s ∈ range (ns h), (pw h s * r ^ (pe h s % 2) : ℝ) * (conj (amp h s r p' q') * amp h s r p q) := by
  have le : ∀ i < nL, hel i ≤ 2 * m := fun i hi => by have := (F.2.1) i hi 0 two_pos; /-> i : ℕ;  hi : i < nL;  this : he i 0 0 + he i 0 1 + he i 0 2 + he i 0 3 = m ∧ he i 0 0 + m = hel i + he i 0 1 ∧ ∀ e < m + 1, rad i e = 0 ∨ e ≤ he i 0 3  ⊢ hel i ≤ 2 * m -/ omega
  simp only [K0, kern, form, amp, map_sum, sum_mul]; simp only [mul_sum]
  rw [sum_swap2 (s := range (4 * m + 1))]; refine sum_congr rfl fun a ha => ?_
  --> a : ℕ;  ha : a ∈ range nL  ⊢ (long)
  rw [sum_swap2 (s := range (4 * m + 1))]; refine sum_congr rfl fun c hc => ?_
  --> c : ℕ;  hc : c ∈ range nL  ⊢ (long)
  rw [sum_swap2 (s := range (4 * m + 1))]; refine sum_congr rfl fun b hb => ?_
  --> b : ℕ;  hb : b ∈ range nL  ⊢ (long)
  rw [sum_swap2 (s := range (4 * m + 1))]; refine sum_congr rfl fun d hd => ?_
  --> d : ℕ;  hd : d ∈ range nL
  --> ⊢ pol n (fun x => Mc x a c b d) ↑r * ((starRingEnd ℂ) (lg p' a) * (starRingEnd ℂ) (lg q' c) * lg p b * lg q d) = ∑ a_1 ∈ range (4 * m + 1), ∑ b_1 ∈ range (ns a_1), ↑(pw a_1 b_1 * r ^ (pe a_1 b_1 % 2)) * ((starRingEnd ℂ) ((if hel a + hel c = a_1 then 1 else 0) * lg p' a * lg q' c * pol dA (Ac a_1 b_1 (pidx a c)) ↑r) * ((if hel b + hel d = a_1 then 1 else 0) * lg p b * lg q d * pol dA (Ac a_1 b_1 (pidx b d)) ↑r))
  rw [mem_range] at ha hb hc hd
  --> ha : a < nL;  hc : c < nL;  hb : b < nL;  hd : d < nL
  rw [sum_eq_single_of_mem (hel a + hel c) (mem_range.2 (by linarith [le a ha, le c hc])) fun h _ e => by simp [e.symm], id_squares F ha hc hb hd, sum_mul]
  refine sum_congr rfl fun s _ => ?_
  --> s : ℕ;  x✝ : s ∈ range (ns (hel a + hel c))  ⊢ (long)
  simp only [if_true, map_mul, map_one, conj_pol, Complex.conj_ofReal, eq_comm (a := hel b + hel d)]; push_cast; ring

lemma K0_rotZ (F : Facts) {u : ℂ} (hu : ‖u‖ = 1) (r p' q' p q) : K0 r (rotZ u p') (rotZ u q') (rotZ u p) (rotZ u q) = K0 r p' q' p q := by
  have e : ∀ h s p q, amp h s r (rotZ u p) (rotZ u q) = u ^ h / u ^ m / u ^ m * amp h s r p q := fun h s p q => by
    --> h s : ℕ  ⊢ amp h s r (rotZ u p) (rotZ u q) = u ^ h / u ^ m / u ^ m * amp h s r p q
    simp only [amp, mul_sum]; refine sum_congr rfl fun a ha => sum_congr rfl fun c hc => ?_
    --> a : ℕ;  ha : a ∈ range nL;  c : ℕ;  hc : c ∈ range nL
    --> ⊢ (if hel a + hel c = h then 1 else 0) * lg (rotZ u p) a * lg (rotZ u q) c * pol dA (Ac h s (pidx a c)) ↑r = u ^ h / u ^ m / u ^ m * ((if hel a + hel c = h then 1 else 0) * lg p a * lg q c * pol dA (Ac h s (pidx a c)) ↑r)
    rw [lg_rotZ F (mem_range.1 ha) hu, lg_rotZ F (mem_range.1 hc) hu]
    --> ⊢ … * (u ^ hel a / u ^ m * lg p a) * (u ^ hel c / u ^ m * lg q c) * pol dA (Ac h s (pidx a c)) ↑r = …
    split_ifs with e
    --> e : hel a + hel c = h
    --> ⊢ 1 * (u ^ hel a / u ^ m * lg p a) * (u ^ hel c / u ^ m * lg q c) * pol dA (Ac h s (pidx a c)) ↑r = u ^ h / u ^ m / u ^ m * (1 * lg p a * lg q c * pol dA (Ac h s (pidx a c)) ↑r)
    · rw [← e]; /-> ⊢ … * pol dA (Ac (hel a + hel c) s (pidx a c)) ↑r = u ^ (hel a + hel c) / u ^ m / u ^ m * (1 * lg p a * lg q c * pol dA (Ac (hel a + hel c) s (pidx a c)) ↑r) -/ ring
    --> e : ¬hel a + hel c = h
    --> ⊢ 0 * (u ^ hel a / u ^ m * lg p a) * (u ^ hel c / u ^ m * lg q c) * pol dA (Ac h s (pidx a c)) ↑r = u ^ h / u ^ m / u ^ m * (0 * lg p a * lg q c * pol dA (Ac h s (pidx a c)) ↑r)
    · simp
  simp only [K0_sos F, e]; refine sum_congr rfl fun a ha => sum_congr rfl fun c hc => ?_
  --> a : ℕ;  ha : a ∈ range (4 * m + 1);  c : ℕ;  hc : c ∈ range (ns a)
  --> ⊢ ↑(pw a c * r ^ (pe a c % 2)) * ((starRingEnd ℂ) (u ^ a / u ^ m / u ^ m * amp a c r p' q') * (u ^ a / u ^ m / u ^ m * amp a c r p q)) = ↑(pw a c * r ^ (pe a c % 2)) * ((starRingEnd ℂ) (amp a c r p' q') * amp a c r p q)
  congr 1; rw [map_mul, mul_mul_mul_comm, Complex.conj_mul']; /-> ⊢ ↑‖u ^ a / u ^ m / u ^ m‖ ^ 2 * … = (starRingEnd ℂ) (amp a c r p' q') * amp a c r p q -/ simp [hu]

lemma plane {α : Type*} (f g : α → ℂ) (h : ∀ v w, (g v * conj (g w)).re = (f v * conj (f w)).re) :
    ∃ u : ℂ, ‖u‖ = 1 ∧ ((∀ v, g v = u * f v) ∨ ∀ v, g v = u * conj (f v)) := by
  have nn : ∀ v, ‖g v‖ = ‖f v‖ := fun v => by have := h v v; simp only [Complex.mul_conj'] at this; norm_cast at this; /-> v : α;  this : ‖g v‖ ^ 2 = ‖f v‖ ^ 2  ⊢ ‖g v‖ = ‖f v‖ -/ simpa using this
  by_cases z : ∀ v, f v = 0
  --> z : ∀ (v : α), f v = 0
  · exact ⟨1, by simp, .inl fun v => by simpa [z] using nn v⟩
  --> z : ¬∀ (v : α), f v = 0
  obtain ⟨o, ho⟩ := not_forall.1 z
  --> o : α;  ho : ¬f o = 0
  have go : g o ≠ 0 := by rwa [← norm_ne_zero_iff, nn, norm_ne_zero_iff]
  have fin : ∀ a b c : ℂ, ‖g o‖ = ‖b‖ → c * conj (g o) = a * conj b → c = g o / b * a := fun a b c e k => by
    --> a b c : ℂ;  e : ‖g o‖ = ‖b‖;  k : c * (starRingEnd ℂ) (g o) = a * (starRingEnd ℂ) b
    --> ⊢ c = g o / b * a
    have b0 : b ≠ 0 := by rwa [← norm_ne_zero_iff, ← e, norm_ne_zero_iff]
    have : g o * conj (g o) = b * conj b := by simp only [Complex.mul_conj', e]
    apply mul_right_cancel₀ ((map_ne_zero (starRingEnd ℂ)).2 go)
    --> ⊢ c * (starRingEnd ℂ) (g o) = g o / b * a * (starRingEnd ℂ) (g o)
    rw [k]; field_simp; /-> ⊢ a * (starRingEnd ℂ) b * b = a * g o * (starRingEnd ℂ) (g o) -/ linear_combination -a * this
  have key : ∀ a b c : ℂ, (a * conj c).im * (b * conj c).im = (a * conj b).re * (c * conj c).re - (a * conj c).re * (b * conj c).re := fun a b c => by simp; /-> a b c : ℂ  ⊢ (-(a.re * c.im) + a.im * c.re) * (-(b.re * c.im) + b.im * c.re) = (a.re * b.re + a.im * b.im) * (c.re * c.re + c.im * c.im) - (a.re * c.re + a.im * c.im) * (b.re * c.re + b.im * c.im) -/ ring
  have im : ∀ v w, (g v * conj (g o)).im * (g w * conj (g o)).im = (f v * conj (f o)).im * (f w * conj (f o)).im := fun v w => by simp only [key, h]
  by_cases s : ∀ v, (g v * conj (g o)).im = (f v * conj (f o)).im
  --> s : ∀ (v : α), (g v * (starRingEnd ℂ) (g o)).im = (f v * (starRingEnd ℂ) (f o)).im
  · exact ⟨g o / f o, by simp [nn, ho], .inl fun v => fin _ _ _ (nn o) (Complex.ext (h v o) (s v))⟩
  --> s : ¬∀ (v : α), (g v * (starRingEnd ℂ) (g o)).im = (f v * (starRingEnd ℂ) (f o)).im
  obtain ⟨w, hw⟩ := not_forall.1 s
  --> w : α;  hw : ¬(g w * (starRingEnd ℂ) (g o)).im = (f w * (starRingEnd ℂ) (f o)).im
  have e := (mul_self_eq_mul_self_iff.1 (im w w)).resolve_left hw
  --> e : (g w * (starRingEnd ℂ) (g o)).im = -(f w * (starRingEnd ℂ) (f o)).im
  have w0 : (f w * conj (f o)).im ≠ 0 := fun k => hw (by rw [e, k, neg_zero])
  refine ⟨g o / conj (f o), by simp [nn, ho], .inr fun v => fin _ _ _ (by simp [nn]) ?_⟩
  --> v : α
  --> ⊢ g v * (starRingEnd ℂ) (g o) = (starRingEnd ℂ) (f v) * (starRingEnd ℂ) ((starRingEnd ℂ) (f o))
  rw [← map_mul]; refine Complex.ext (h v o) (mul_right_cancel₀ w0 ?_)
  --> ⊢ (g v * (starRingEnd ℂ) (g o)).im * (f w * (starRingEnd ℂ) (f o)).im = ((starRingEnd ℂ) (f v * (starRingEnd ℂ) (f o))).im * (f w * (starRingEnd ℂ) (f o)).im
  rw [Complex.conj_im, neg_mul, ← im, e]; /-> ⊢ … = -((g v * (starRingEnd ℂ) (g o)).im * -(f w * (starRingEnd ℂ) (f o)).im) -/ ring

def Ks (r : ℝ) (p' q' p q : Space) : ℂ := K0 r p' q' p q + K0 r (mirror p') (mirror q') (mirror p) (mirror q)
lemma Ks_frame (F : Facts) {f g} (hf : Keeps f) (hg : Keeps g) (e : ∀ v, g v 2 = f v 2) (r p' q' p q) :
    Ks r (g p') (g q') (g p) (g q) = Ks r (f p') (f q') (f p) (f q) := by
  have mr : ∀ u v, mirror (rotZ u v) = rotZ (conj u) (mirror v) := by simp [mirror, rotZ]
  have mm : ∀ v, mirror (mirror v) = v := by simp [mirror]
  obtain ⟨u, hu, h | h⟩ := plane (fun v => tv (f v)) (fun v => tv (g v)) fun v w => by
    --> v w : Space
    --> ⊢ (tv (g v) * (starRingEnd ℂ) (tv (g w))).re = (tv (f v) * (starRingEnd ℂ) (tv (f w))).re
    have := (hg v w).trans (hf v w).symm
    --> this : ⟪g v, g w⟫ = ⟪f v, f w⟫
    rwa [inner_tv, inner_tv, e, e, add_left_inj] at this
  --> u : ℂ;  hu : ‖u‖ = 1;  h : ∀ (v : Space), tv (g v) = u * tv (f v)
  · have : ∀ v, g v = rotZ u (f v) := fun v => by rw [rotZ, ← h, ← e, mk_tv]
    simp only [Ks, this, mr, K0_rotZ F hu, K0_rotZ F ((RCLike.norm_conj u).trans hu)]
  --> u : ℂ;  hu : ‖u‖ = 1;  h : ∀ (v : Space), tv (g v) = u * (starRingEnd ℂ) (tv (f v))
  · have : ∀ v, g v = rotZ u (mirror (f v)) := fun v => by rw [rotZ, mirror, tv_mk, mk_two, ← h, ← e, mk_tv]
    simp only [Ks, this, mr, mm, K0_rotZ F hu, K0_rotZ F ((RCLike.norm_conj u).trans hu), add_comm]

def tau (z r : ℝ) : ℝ := √(r ^ 2 - z ^ 2) / (r + z)
/-- A rotation that takes `x` to the `z` axis. -/
def fr (x v : Space) : Space := rotY (tau (x 2) ‖x‖) (rotZ (conj (dir x)) v)
lemma meas_fr : Measurable fun w : Space × Space => fr w.1 w.2 := by
  simp only [fr, rotY, rotZ, tv_mk, mk_two, tau, dir]; fun_prop
lemma tau_spec {x : Space} (h : tv x ≠ 0) : 0 < ‖x‖ ∧ ‖dir x‖ = 1 ∧ (1 - tau (x 2) ‖x‖ ^ 2) = x 2 / ‖x‖ * (1 + tau (x 2) ‖x‖ ^ 2) ∧
    2 * tau (x 2) ‖x‖ = ‖tv x‖ / ‖x‖ * (1 + tau (x 2) ‖x‖ ^ 2) := by
  have p := norm_pos_iff.2 h
  --> p : 0 < ‖tv x‖
  have e := norm_tv x
  --> e : ‖x‖ ^ 2 = ‖tv x‖ ^ 2 + x.ofLp 2 ^ 2
  have l := abs_lt.1 (abs_lt_of_sq_lt_sq (a := x 2) (by nlinarith) (norm_nonneg x))
  --> l : -‖x‖ < x.ofLp 2 ∧ x.ofLp 2 < ‖x‖
  have r0 : 0 < ‖x‖ := by linarith
  have : 0 < ‖x‖ + x 2 := by linarith
  rw [tau, show ‖x‖ ^ 2 - x 2 ^ 2 = ‖tv x‖ ^ 2 by linarith, Real.sqrt_sq p.le]
  --> ⊢ 0 < ‖x‖ ∧ ‖dir x‖ = 1 ∧ 1 - (‖tv x‖ / (‖x‖ + x.ofLp 2)) ^ 2 = x.ofLp 2 / ‖x‖ * (1 + (‖tv x‖ / (‖x‖ + x.ofLp 2)) ^ 2) ∧ 2 * (‖tv x‖ / (‖x‖ + x.ofLp 2)) = ‖tv x‖ / ‖x‖ * (1 + (‖tv x‖ / (‖x‖ + x.ofLp 2)) ^ 2)
  refine ⟨r0, by simp [dir, h], ?_, ?_⟩ <;> field_simp
  --> ⊢ ‖x‖ * ((‖x‖ + x.ofLp 2) ^ 2 - ‖tv x‖ ^ 2) = x.ofLp 2 * ((‖x‖ + x.ofLp 2) ^ 2 + ‖tv x‖ ^ 2)
  · linear_combination (‖x‖ + x 2) * e
  --> ⊢ 2 * ‖x‖ * (‖x‖ + x.ofLp 2) = (‖x‖ + x.ofLp 2) ^ 2 + ‖tv x‖ ^ 2
  · linear_combination e
lemma fr_spec {x : Space} (h : tv x ≠ 0) : Keeps (fr x) ∧ ∀ v, fr x v 2 = ⟪x, v⟫ / ‖x‖ := by
  obtain ⟨r0, u, c, s⟩ := tau_spec h
  --> r0 : 0 < ‖x‖;  u : ‖dir x‖ = 1
  --> c : 1 - tau (x.ofLp 2) ‖x‖ ^ 2 = x.ofLp 2 / ‖x‖ * (1 + tau (x.ofLp 2) ‖x‖ ^ 2)
  --> s : 2 * tau (x.ofLp 2) ‖x‖ = ‖tv x‖ / ‖x‖ * (1 + tau (x.ofLp 2) ‖x‖ ^ 2)
  have p := norm_pos_iff.2 h
  --> p : 0 < ‖tv x‖
  refine ⟨fun v w => (keeps_rotY _ _ _).trans (keeps_rotZ (by simpa) v w), fun v => ?_⟩
  --> v : Space
  simp only [fr, rotY, rotZ, mk_two, tv_mk, c, s, inner_tv]
  --> ⊢ (‖tv x‖ / ‖x‖ * (1 + tau (x.ofLp 2) ‖x‖ ^ 2) * ((starRingEnd ℂ) (dir x) * tv v).re + x.ofLp 2 / ‖x‖ * (1 + tau (x.ofLp 2) ‖x‖ ^ 2) * v.ofLp 2) / (1 + tau (x.ofLp 2) ‖x‖ ^ 2) = ((tv x * (starRingEnd ℂ) (tv v)).re + x.ofLp 2 * v.ofLp 2) / ‖x‖
  simp [dir]; field_simp; /-> ⊢ (tv x).re * (tv v).re - -((tv x).im * (tv v).im) + x.ofLp 2 * v.ofLp 2 = (tv x).re * (tv v).re + (tv x).im * (tv v).im + x.ofLp 2 * v.ofLp 2 -/ ring

lemma form_cycle (M u v w x) : form M u v w x = form (fun c b d a => M a c b d) v w x u := by
  unfold form
  --> ⊢ ∑ a ∈ range nL, ∑ c ∈ range nL, ∑ b ∈ range nL, ∑ d ∈ range nL, M a c b d * (u a * v c * w b * x d) = ∑ a ∈ range nL, ∑ c ∈ range nL, ∑ b ∈ range nL, ∑ d ∈ range nL, (fun c b d a => M a c b d) a c b d * (v a * w c * x b * u d)
  rw [sum_comm]; refine sum_congr rfl fun c _ => ?_
  --> c : ℕ;  x✝ : c ∈ range nL
  --> ⊢ ∑ x_1 ∈ range nL, ∑ b ∈ range nL, ∑ d ∈ range nL, M x_1 c b d * (u x_1 * v c * w b * x d) = ∑ c_1 ∈ range nL, ∑ b ∈ range nL, ∑ d ∈ range nL, (fun c b d a => M a c b d) c c_1 b d * (v c * w c_1 * x b * u d)
  rw [sum_comm]; refine sum_congr rfl fun b _ => ?_
  --> b : ℕ;  x✝ : b ∈ range nL
  --> ⊢ ∑ x_1 ∈ range nL, … = ∑ b_1 ∈ range nL, ∑ d ∈ range nL, (fun c b d a => M a c b d) c b b_1 d * (v c * w b * x b_1 * u d)
  rw [sum_comm]; /-> ⊢ ∑ y ∈ range nL, ∑ x_1 ∈ range nL, M x_1 c b y * (u x_1 * v c * w b * x y) = … -/ exact sum_congr rfl fun d _ => sum_congr rfl fun a _ => by ring
lemma form_turn (F : Facts) {t : ℝ} {u u' : ℕ → ℂ} (h : ∀ i < nL, u i = ∑ j ∈ range nL, ∑ s ∈ range (cnt j), if src j s = i then dm t j s * u' j else 0) (M v w x) :
    form M u v w x = form (fun c b d a => ∑ s ∈ range (cnt a), M (src a s) c b d * dm t a s) v w x u' := by
  rw [form_cycle]; refine sum_congr rfl fun c _ => sum_congr rfl fun b _ => sum_congr rfl fun d _ => ?_
  --> c : ℕ;  x✝² : c ∈ range nL;  b : ℕ;  x✝¹ : b ∈ range nL;  d : ℕ;  x✝ : d ∈ range nL
  --> ⊢ ∑ d_1 ∈ range nL, (fun c b d a => M a c b d) c b d d_1 * (v c * w b * x d * u d_1) = ∑ d_1 ∈ range nL, … c b d d_1 * (v c * w b * x d * u' d_1)
  rw [sum_congr rfl fun a ha => by rw [h a (mem_range.1 ha)]]
  --> ⊢ ∑ a ∈ range nL, (fun c b d a => M a c b d) c b d a * (v c * w b * x d * ∑ j ∈ range nL, ∑ s ∈ range (cnt j), if src j s = a then dm t j s * u' j else 0) = …
  simp only [mul_sum, sum_mul]
  --> ⊢ ∑ x_1 ∈ range nL, ∑ x_2 ∈ range nL, ∑ i ∈ range (cnt x_2), M x_1 c b d * (v c * w b * x d * if src x_2 i = x_1 then dm t x_2 i * u' x_2 else 0) = ∑ x_1 ∈ range nL, ∑ i ∈ range (cnt x_1), M (src x_1 i) c b d * dm t x_1 i * (v c * w b * x d * u' x_1)
  rw [← sum_swap2]; refine sum_congr rfl fun j hj => sum_congr rfl fun s hs => ?_
  --> j : ℕ;  hj : j ∈ range nL;  s : ℕ;  hs : s ∈ range (cnt j)
  --> ⊢ ∑ c_1 ∈ range nL, M c_1 c b d * (v c * w b * x d * if src j s = c_1 then dm t j s * u' j else 0) = M (src j s) c b d * dm t j s * (v c * w b * x d * u' j)
  simp [(F.2.2.1) j (mem_range.1 hj) s (mem_range.1 hs)]; /-> ⊢ M (src j s) c b d * (v c * w b * x d * (dm t j s * u' j)) = … -/ ring

lemma ft_K0 (F : Facts) (k : ℝ) (p' q' p q) : HasInt (fun x => wt kap k x * K0 ‖x‖ (fr x p') (fr x q') (fr x p) (fr x q))
    (4 * π / (kap ^ 2 + k ^ 2 : ℂ) ^ (n + 1) * kern (Wk (k * I)) p' q' p q) := by
  let R := fun (t : ℝ) (j a c b d : ℕ) => ∑ s4 ∈ range (cnt d), (∑ s3 ∈ range (cnt b), (∑ s2 ∈ range (cnt c), (∑ s1 ∈ range (cnt a),
    Mc j (src a s1) (src c s2) (src b s3) (src d s4) * dm t a s1) * dm t c s2) * dm t b s3) * dm t d s4
  have bd : ∀ a s, Bd fun t => dm t a s := fun a s => Bd.pol _ _ fun e he t => by
    --> a s e : ℕ;  he : e ≤ 2 * m;  t : ℝ  ⊢ ‖↑t‖ ^ e ≤ (1 + t ^ 2) ^ m
    rw [Complex.norm_real, ← Real.sq_sqrt (by positivity : 0 ≤ 1 + t ^ 2), ← pow_mul]
    --> ⊢ ‖t‖ ^ e ≤ √(1 + t ^ 2) ^ (2 * m)
    exact (pow_le_pow_left₀ (norm_nonneg _) (Real.abs_le_sqrt (by linarith)) e).trans (pow_le_pow_right₀ (Real.one_le_sqrt.2 (by nlinarith)) he)
  have i : ∀ j a c b d, Integrable fun x : Space => wt kap k x * (‖x‖ : ℂ) ^ j * R (tau (x 2) ‖x‖) j a c b d := fun j a c b d => by
    --> j a c b d : ℕ
    --> ⊢ Integrable (fun x => wt kap k x * ↑‖x‖ ^ j * R (tau (x.ofLp 2) ‖x‖) j a c b d) volume
    obtain ⟨C, hC⟩ : Bd fun t => R t j a c b d := .sum fun _ _ => .mul (.sum fun _ _ => .mul (.sum fun _ _ => .mul
      (.sum fun _ _ => .mul (.const _) (bd _ _)) (bd _ _)) (bd _ _)) (bd _ _)
    refine Integrable.mul_bdd (by simpa using (master (kap_pos F) k (le_refl j) (Nat.zero_le _)).1) (Measurable.aestronglyMeasurable ?_) (ae_of_all _ fun x => hC _)
    --> ⊢ Measurable fun x => R (tau (x.ofLp 2) ‖x‖) j a c b d
    refine Measurable.comp (g := fun t => R t j a c b d) (f := fun x : Space => tau (x 2) ‖x‖) ?_ (by unfold tau; /-> ⊢ Measurable fun x => √(‖x‖ ^ 2 - x.ofLp 2 ^ 2) / (‖x‖ + x.ofLp 2) -/ fun_prop)
    --> ⊢ Measurable fun t => R t j a c b d
    simp only [R, dm, pol]; fun_prop
  refine (HasInt.sum (range nL) fun a _ => HasInt.sum (range nL) fun c _ => HasInt.sum (range nL) fun b _ => HasInt.sum (range nL) fun d _ =>
    HasInt.sum (range (n + 1)) fun j _ => (CB.azimuth (fun z r => ph (-(k * z)) * (Real.exp (-kap * r) / r : ℝ) * (r : ℂ) ^ j * R (tau z r) j a c b d) (hasInt (i j a c b d))
      ((hel a + hel c : ℕ) - (hel b + hel d : ℕ))).mul (conj (lg p' a) * conj (lg q' c) * lg p b * lg q d)).ae (ae_tv.mono fun x hx => ?_) ?_
  --> x : Space;  hx : tv x ≠ 0
  --> ⊢ ∑ i ∈ range nL, ∑ i_1 ∈ range nL, ∑ i_2 ∈ range nL, ∑ i_3 ∈ range nL, ∑ i_4 ∈ range (n + 1), (starRingEnd ℂ) (lg p' i) * (starRingEnd ℂ) (lg q' i_1) * lg p i_2 * lg q i_3 * (ph (-(k * x.ofLp 2)) * ↑(rexp (-kap * ‖x‖) / ‖x‖) * ↑‖x‖ ^ i_4 * R (tau (x.ofLp 2) ‖x‖) i_4 i i_1 i_2 i_3 * dir x ^ (↑(hel i + hel i_1) - ↑(hel i_2 + hel i_3))) = …
  · obtain ⟨-, u, -⟩ := tau_spec hx
    --> u : ‖dir x‖ = 1
    have u0 : dir x ≠ 0 := fun e => by simp [e] at u
    have u' := (RCLike.norm_conj _).trans u
    --> u' : ‖(starRingEnd ℂ) (dir x)‖ = 1
    have h1 := fun v => form_turn F fun i hi => lg_rotY F hi (tau (x 2) ‖x‖) v
    --> h1 : ∀ (v : Space) (M : ℕ → ℕ → ℕ → ℕ → ℂ) (v_1 w x_1 : ℕ → ℂ), form M (lg (rotY (tau (x.ofLp 2) ‖x‖) v)) v_1 w x_1 = form (fun c b d a => ∑ s ∈ range (cnt a), M (src a s) c b d * dm (tau (x.ofLp 2) ‖x‖) a s) v_1 w x_1 (lg v)
    have h2 := fun v => form_turn F (t := tau (x 2) ‖x‖) (u := fun i => conj (lg (rotY (tau (x 2) ‖x‖) v) i)) (u' := fun i => conj (lg v i)) fun i hi => by
      --> v : Space;  i : ℕ;  hi : i < nL
      --> ⊢ (starRingEnd ℂ) (lg (rotY (tau (x.ofLp 2) ‖x‖) v) i) = ∑ j ∈ range nL, ∑ s ∈ range (cnt j), if src j s = i then dm (tau (x.ofLp 2) ‖x‖) j s * (starRingEnd ℂ) (lg v j) else 0
      simp only [lg_rotY F hi, map_sum, apply_ite (starRingEnd ℂ), map_mul, map_zero, dm, map_div₀, conj_pol, Complex.conj_ofReal]
    --> h2 : ∀ (v : Space) (M : ℕ → ℕ → ℕ → ℕ → ℂ) (v_1 w x_1 : ℕ → ℂ), form M (fun i => (starRingEnd ℂ) (lg (rotY (tau (x.ofLp 2) ‖x‖) v) i)) v_1 w x_1 = form (fun c b d a => ∑ s ∈ range (cnt a), M (src a s) c b d * dm (tau (x.ofLp 2) ‖x‖) a s) v_1 w x_1 fun i => (starRingEnd ℂ) (lg v i)
    simp only [K0, kern, fr]
    rw [h2, h2, h1, h1, form, mul_sum]; refine sum_congr rfl fun a ha => ?_
    --> a : ℕ;  ha : a ∈ range nL  ⊢ (long)
    rw [mul_sum]; refine sum_congr rfl fun c hc => ?_
    --> c : ℕ;  hc : c ∈ range nL  ⊢ (long)
    rw [mul_sum]; refine sum_congr rfl fun b hb => ?_
    --> b : ℕ;  hb : b ∈ range nL  ⊢ (long)
    rw [mul_sum]; refine sum_congr rfl fun d hd => ?_
    --> d : ℕ;  hd : d ∈ range nL  ⊢ (long)
    rw [mem_range] at ha hb hc hd
    --> ha : a < nL;  hc : c < nL;  hb : b < nL;  hd : d < nL  ⊢ (long)
    have e : conj (lg (rotZ (conj (dir x)) p') a) * conj (lg (rotZ (conj (dir x)) q') c) * lg (rotZ (conj (dir x)) p) b * lg (rotZ (conj (dir x)) q) d =
        conj (lg p' a) * conj (lg q' c) * lg p b * lg q d * dir x ^ ((hel a + hel c : ℕ) - (hel b + hel d : ℕ) : ℤ) := by
      simp only [lg_rotZ F ha u', lg_rotZ F hb u', lg_rotZ F hc u', lg_rotZ F hd u', map_mul, map_div₀, map_pow, Complex.conj_conj, zpow_sub₀ u0, zpow_natCast]
      --> ⊢ dir x ^ hel a / dir x ^ m * (starRingEnd ℂ) (lg p' a) * (dir x ^ hel c / dir x ^ m * (starRingEnd ℂ) (lg q' c)) * ((starRingEnd ℂ) (dir x) ^ hel b / (starRingEnd ℂ) (dir x) ^ m * lg p b) * ((starRingEnd ℂ) (dir x) ^ hel d / (starRingEnd ℂ) (dir x) ^ m * lg q d) = … * (dir x ^ (hel a + hel c) / dir x ^ (hel b + hel d))
      simp only [← Complex.inv_eq_conj u, inv_pow]; field_simp; /-> ⊢ dir x ^ hel a * (starRingEnd ℂ) (lg p' a) * dir x ^ hel c * (starRingEnd ℂ) (lg q' c) * lg p b * lg q d * dir x ^ (hel b + hel d) = … * dir x ^ hel b * lg p b * dir x ^ hel d * lg q d * dir x ^ (hel a + hel c) -/ ring
    rw [e]; generalize dir x ^ (_ : ℤ) = w
    --> w : ℂ  ⊢ (long)
    simp only [R, wt, pol, sum_mul, mul_sum]
    iterate 4 (rw [sum_comm]; refine sum_congr rfl fun _ _ => ?_)
    --> x✝⁶ : x✝⁷ ∈ range (cnt d);  x✝⁴ : x✝⁵ ∈ range (cnt b);  x✝² : x✝³ ∈ range (cnt c)
    --> x✝ : x✝¹ ∈ range (cnt a)  ⊢ (long)
    exact sum_congr rfl fun _ _ => by ring
  --> ⊢ (∑ i ∈ range nL, ∑ i_1 ∈ range nL, ∑ i_2 ∈ range nL, ∑ i_3 ∈ range nL, ∑ i_4 ∈ range (n + 1), (starRingEnd ℂ) (lg p' i) * (starRingEnd ℂ) (lg q' i_1) * lg p i_2 * lg q i_3 * if ↑(hel i + hel i_1) - ↑(hel i_2 + hel i_3) = 0 then ∫ (x : Space), ph (-(k * x.ofLp 2)) * ↑(rexp (-kap * ‖x‖) / ‖x‖) * ↑‖x‖ ^ i_4 * R (tau (x.ofLp 2) ‖x‖) i_4 i i_1 i_2 i_3 else 0) = … * kern (Wk (↑k * I)) p' q' p q
  · simp only [kern, form, Wk, mul_sum (range nL), mul_sum (range (n + 1)), sum_mul (range (n + 1))]
    refine sum_congr rfl fun a ha => sum_congr rfl fun c hc => sum_congr rfl fun b hb => sum_congr rfl fun d hd => sum_congr rfl fun j hj => ?_
    --> a : ℕ;  ha : a ∈ range nL;  c : ℕ;  hc : c ∈ range nL;  b : ℕ;  hb : b ∈ range nL;  d : ℕ
    --> hd : d ∈ range nL;  j : ℕ;  hj : j ∈ range (n + 1)
    --> ⊢ ((starRingEnd ℂ) (lg p' a) * (starRingEnd ℂ) (lg q' c) * lg p b * lg q d * if ↑(hel a + hel c) - ↑(hel b + hel d) = 0 then ∫ (x : Space), … * ↑‖x‖ ^ j * R (tau (x.ofLp 2) ‖x‖) j a c b d else 0) = … * (((if hel a + hel c = hel b + hel d then 1 else 0) * ∑ e ∈ range (min j (4 * m) + 1), ↑(Nc a c b d j e) * En n j e (↑kap) (↑k * I)) * ((starRingEnd ℂ) (lg p' a) * (starRingEnd ℂ) (lg q' c) * lg p b * lg q d))
    rw [mem_range] at ha hb hc hd hj
    --> ha : a < nL;  hc : c < nL;  hb : b < nL;  hd : d < nL;  hj : j < n + 1
    simp only [sub_eq_zero, Nat.cast_inj, ← wt.eq_1]
    --> ⊢ (… * if hel a + hel c = hel b + hel d then ∫ (x : Space), wt kap k x * ↑‖x‖ ^ j * R (tau (x.ofLp 2) ‖x‖) j a c b d else 0) = …
    split_ifs with e
    swap
    --> e : ¬hel a + hel c = hel b + hel d  ⊢ … * 0 = … * ((0 * …) * …)
    · simp
    --> e : hel a + hel c = hel b + hel d  ⊢ … * … = … * ((1 * …) * …)
    rw [((HasInt.sum (range (min j (4 * m) + 1)) fun e he => (master (kap_pos F) k (n := n) (j := j) (a := e) (by omega) (by rw [mem_range] at he; omega)).mul
      (Nc a c b d j e : ℂ)).ae (g := fun x => wt kap k x * (‖x‖ : ℂ) ^ j * R (tau (x 2) ‖x‖) j a c b d) (ae_tv.mono fun x hx => ?_) rfl).2]
    --> ⊢ … * ∑ i ∈ range (min j (4 * m) + 1), ↑(Nc a c b d j i) * (… * En n j i (↑kap) (↑k * I)) = 4 * ↑π / (↑kap ^ 2 + ↑k ^ 2) ^ (n + 1) * …
    · simp only [mul_sum, sum_mul]; /-> ⊢ ∑ i ∈ range (min j (4 * m) + 1), … * (↑(Nc a c b d j i) * …) = ∑ i ∈ range (min j (4 * m) + 1), … * (1 * (↑(Nc a c b d j i) * En n j i (↑kap) (↑k * I)) * …) -/ exact sum_congr rfl fun _ _ => by ring
    --> x : Space;  hx : tv x ≠ 0
    --> ⊢ ∑ i ∈ range (min j (4 * m) + 1), ↑(Nc a c b d j i) * (wt kap k x * (↑(x.ofLp 2) ^ i * ↑‖x‖ ^ (j - i))) = …
    obtain ⟨r0, -, cs, -⟩ := tau_spec hx
    --> r0 : 0 < ‖x‖;  cs : 1 - tau (x.ofLp 2) ‖x‖ ^ 2 = x.ofLp 2 / ‖x‖ * (1 + tau (x.ofLp 2) ‖x‖ ^ 2)
    generalize tau (x 2) ‖x‖ = t at cs
    --> t : ℝ;  cs : 1 - t ^ 2 = x.ofLp 2 / ‖x‖ * (1 + t ^ 2)  ⊢ … = wt kap k x * ↑‖x‖ ^ j * R t j a c b d
    have t0 : (1 + t ^ 2 : ℂ) ≠ 0 := by norm_cast; positivity
    have r0 := Complex.ofReal_ne_zero.2 r0.ne'
    --> r0 : ↑‖x‖ ≠ 0
    have cs := congrArg Complex.ofReal cs; push_cast at cs
    --> cs : 1 - ↑t ^ 2 = ↑(x.ofLp 2) / ↑‖x‖ * (1 + ↑t ^ 2)
    have : R t j a c b d = Rot a c b d j t / (1 + t ^ 2 : ℂ) ^ (4 * m) := by
      simp only [R, Rot, sum_mul, sum_div, dm]; push_cast; generalize (1 + t ^ 2 : ℂ) = D
      --> D : ℂ  ⊢ (long)
      iterate 4 refine sum_congr rfl fun _ _ => ?_
      --> x✝⁶ : x✝⁷ ∈ range (cnt d);  x✝⁴ : x✝⁵ ∈ range (cnt b);  x✝² : x✝³ ∈ range (cnt c)
      --> x✝ : x✝¹ ∈ range (cnt a)
      --> ⊢ ↑(Mc j (src a x✝¹) (src c x✝³) (src b x✝⁵) (src d x✝⁷)) * (pol (2 * m) (dc a x✝¹) ↑t / D ^ m) * (pol (2 * m) (dc c x✝³) ↑t / D ^ m) * (pol (2 * m) (dc b x✝⁵) ↑t / D ^ m) * (pol (2 * m) (dc d x✝⁷) ↑t / D ^ m) = ↑(Mc j (src a x✝¹) (src c x✝³) (src b x✝⁵) (src d x✝⁷)) * pol (2 * m) (dc a x✝¹) ↑t * pol (2 * m) (dc c x✝³) ↑t * pol (2 * m) (dc b x✝⁵) ↑t * pol (2 * m) (dc d x✝⁷) ↑t / D ^ (4 * m)
      ring
    rw [this, id_azimuth F ha hc hb hd hj e, sum_div, mul_sum, cs]; refine sum_congr rfl fun e he => ?_
    --> e : ℕ;  he : e ∈ range (min j (4 * m) + 1)
    --> ⊢ ↑(Nc a c b d j e) * (wt kap k x * (↑(x.ofLp 2) ^ e * ↑‖x‖ ^ (j - e))) = wt kap k x * ↑‖x‖ ^ j * (↑(Nc a c b d j e) * ((↑(x.ofLp 2) / ↑‖x‖ * (1 + ↑t ^ 2)) ^ e * (1 + ↑t ^ 2) ^ (4 * m - e)) / (1 + ↑t ^ 2) ^ (4 * m))
    rw [mem_range] at he
    --> he : e < min j (4 * m) + 1
    rw [pow_sub₀ _ t0 (by omega), pow_sub₀ _ r0 (by omega), mul_pow, div_pow]; /-> ⊢ ↑(Nc a c b d j e) * (wt kap k x * (↑(x.ofLp 2) ^ e * (↑‖x‖ ^ j * (↑‖x‖ ^ e)⁻¹))) = wt kap k x * ↑‖x‖ ^ j * (↑(Nc a c b d j e) * (↑(x.ofLp 2) ^ e / ↑‖x‖ ^ e * (1 + ↑t ^ 2) ^ e * ((1 + ↑t ^ 2) ^ (4 * m) * ((1 + ↑t ^ 2) ^ e)⁻¹)) / (1 + ↑t ^ 2) ^ (4 * m)) -/ field_simp

def W0 (k : ℝ) (q p : Space) : ℂ := kern (Wk (k * I)) (p + axis k) q p (q + axis k) / (kap ^ 2 + k ^ 2 : ℂ) ^ (n + 1)

lemma exists_W1 (F : Facts) (f : Space → Space → Space) (mf : Measurable fun w : Space × Space => f w.1 w.2) : ∃ W : Ker, PK W ∧ ∀ k q p,
    HasInt (fun x => (ph (-⟪k, x⟫) * (yk kap 0 x / (2 * π) : ℝ) * K0 ‖x‖ (f x (p + k)) (f x q) (f x p) (f x (q + k))).re) (W k q p) := by
  have ml : ∀ i, Measurable fun q => lg q i := fun i => by simp only [lg, Leg, pol]; /-> i : ℕ  ⊢ Measurable fun q => ((∑ e ∈ range (m + 1), ↑(rad i e) * (-↑‖q‖ ^ 2) ^ e) * ∑ x ∈ range 2, ↑(hc i x) * ((I * tv q) ^ he i x 0 * (I * (starRingEnd ℂ) (tv q)) ^ he i x 1 * (I * ↑(q.ofLp 2)) ^ he i x 2 * 1 ^ he i x 3)) / (1 + ↑‖q‖ ^ 2) ^ m -/ fun_prop
  have one : ∀ h ∈ range (4 * m + 1), ∀ s ∈ range (ns h), ∃ W : Ker, PK W ∧ ∀ k q p, HasInt (fun x => (ph (-⟪k, x⟫) * (yk kap 0 x / (2 * π) : ℝ) *
      ((pw h s * ‖x‖ ^ (pe h s % 2) : ℝ) * (conj (amp h s ‖x‖ (f x (p + k)) (f x q)) * amp h s ‖x‖ (f x p) (f x (q + k))))).re) (W k q p) := fun h hh s hs => by
    --> h : ℕ;  hh : h ∈ range (4 * m + 1);  s : ℕ;  hs : s ∈ range (ns h)
    --> ⊢ ∃ W, PK W ∧ ∀ (k q p : Space), HasInt (fun x => (… * (↑(pw h s * ‖x‖ ^ (pe h s % 2)) * ((starRingEnd ℂ) (amp h s ‖x‖ (f x (p + k)) (f x q)) * amp h s ‖x‖ (f x p) (f x (q + k))))).re) (W k q p)
    have p0 := (F.2.2.2.2.1) h (mem_range.1 hh) s (mem_range.1 hs)
    --> p0 : 0 ≤ pw h s
    let w := fun x => pw h s / (2 * π) * yk kap (pe h s % 2) x
    have w0 : ∀ x, 0 ≤ w x := fun x => mul_nonneg (by positivity) (yk_nonneg _ _ _)
    obtain ⟨C, hC⟩ : Bd fun v : Space × Space × Space => amp h s ‖v.1‖ v.2.1 v.2.2 / ((‖v.1‖ + 1) ^ dA : ℝ) := by
      simp only [amp, sum_div, mul_div_assoc]
      --> ⊢ Bd fun v => ∑ x ∈ range nL, ∑ x_1 ∈ range nL, (if hel x + hel x_1 = h then 1 else 0) * lg v.2.1 x * lg v.2.2 x_1 * (pol dA (Ac h s (pidx x x_1)) ↑‖v.1‖ / ↑((‖v.1‖ + 1) ^ dA))
      refine .sum fun a ha => .sum fun c hc => .mul (.mul (.mul (.const _) ((bd_lg F ha).comp _)) ((bd_lg F hc).comp _)) (.pol _ _ fun e he v => ?_)
      --> a : ℕ;  ha : a < nL;  c : ℕ;  hc : c < nL;  e : ℕ;  he : e ≤ dA;  v : Space × Space × Space
      --> ⊢ ‖↑‖v.1‖‖ ^ e ≤ (‖v.1‖ + 1) ^ dA
      exact (pow_le_pow_left₀ (norm_nonneg _) (by simp) e).trans (pow_le_pow_right₀ (by simp) he)
    obtain ⟨W, a, b⟩ := PK.basic (fun x p q => √(w x) * amp h s ‖x‖ (f x p) (f x q)) (fun x => w x * C ^ 2 * (‖x‖ + 1) ^ (dA * 2))
      (by
        --> ⊢ Measurable fun w_1 => ↑√(w w_1.1) * amp h s ‖w_1.1‖ (f w_1.1 w_1.2.1) (f w_1.1 w_1.2.2)
        have m1 := fun i => (ml i).comp (mf.comp (f := fun v : Space × Space × Space => (v.1, v.2.1)) (by fun_prop))
        --> m1 : ∀ (i : ℕ), Measurable ((fun q => lg q i) ∘ (fun w => f w.1 w.2) ∘ fun v => (v.1, v.2.1))
        have m2 := fun i => (ml i).comp (mf.comp (f := fun v : Space × Space × Space => (v.1, v.2.2)) (by fun_prop))
        --> m2 : ∀ (i : ℕ), Measurable ((fun q => lg q i) ∘ (fun w => f w.1 w.2) ∘ fun v => (v.1, v.2.2))
        exact .mul (by fun_prop) (Finset.measurable_sum _ fun a _ => Finset.measurable_sum _ fun c _ =>
          .mul (((m1 a).const_mul _).mul (m2 c)) (by unfold pol; /-> a : ℕ;  x✝¹ : a ∈ range nL;  c : ℕ;  x✝ : c ∈ range nL  ⊢ Measurable fun w => ∑ e ∈ range (dA + 1), ↑(Ac h s (pidx a c) e) * ↑‖w.1‖ ^ e -/ fun_prop)))
      (by
        --> ⊢ Integrable (fun x => w x * C ^ 2 * (‖x‖ + 1) ^ (dA * 2)) volume
        simp only [add_pow, mul_sum]
        --> ⊢ Integrable (fun x => ∑ i ∈ range (dA * 2 + 1), w x * C ^ 2 * (‖x‖ ^ i * 1 ^ (dA * 2 - i) * ↑((dA * 2).choose i))) volume
        refine integrable_finsetSum _ fun i _ => ((ft_yk (kap_pos F) (pe h s % 2 + i) 0).re.1.const_mul (pw h s / (2 * π) * C ^ 2 * (dA * 2).choose i)).congr (ae_of_all _ fun x => ?_)
        --> i : ℕ;  x✝ : i ∈ range (dA * 2 + 1);  x : Space
        --> ⊢ (fun x => pw h s / (2 * π) * C ^ 2 * ↑((dA * 2).choose i) * (ph (-⟪0, x⟫) * ↑(yk kap (pe h s % 2 + i) x)).re) x = (fun x => …) x
        simp [w]; unfold yk; /-> ⊢ … * (rexp (-kap * ‖x‖) / ‖x‖ * ‖x‖ ^ (pe h s % 2 + i)) = pw h s / (2 * π) * (rexp (-kap * ‖x‖) / ‖x‖ * ‖x‖ ^ (pe h s % 2)) * C ^ 2 * (‖x‖ ^ i * ↑((dA * 2).choose i)) -/ ring)
      fun x p q => by
        --> x p q : Space  ⊢ ‖↑√(w x) * amp h s ‖x‖ (f x p) (f x q)‖ ^ 2 ≤ w x * C ^ 2 * (‖x‖ + 1) ^ (dA * 2)
        have := hC (x, f x p, f x q)
        --> this : ‖(fun v => amp h s ‖v.1‖ v.2.1 v.2.2 / ↑((‖v.1‖ + 1) ^ dA)) (x, f x p, f x q)‖ ≤ C
        rw [norm_div, Complex.norm_of_nonneg (by positivity), div_le_iff₀ (by positivity)] at this
        --> this : ‖amp h s ‖(x, f x p, f x q).1‖ (x, f x p, f x q).2.1 (x, f x p, f x q).2.2‖ ≤ C * (‖(x, f x p, f x q).1‖ + 1) ^ dA
        rw [norm_mul, mul_pow, Complex.norm_of_nonneg (by positivity), Real.sq_sqrt (w0 x), pow_mul, mul_assoc (w x), ← mul_pow]
        --> ⊢ w x * ‖amp h s ‖x‖ (f x p) (f x q)‖ ^ 2 ≤ w x * (C * (‖x‖ + 1) ^ dA) ^ 2
        exact mul_le_mul_of_nonneg_left (pow_le_pow_left₀ (norm_nonneg _) this 2) (w0 x)
    --> W : Ker;  a : PK W
    --> b : ∀ (k q p : Space), HasInt (fun x => (ph (-⟪k, x⟫) * ((starRingEnd ℂ) (↑√(w x) * amp h s ‖x‖ (f x (p + k)) (f x q)) * (↑√(w x) * amp h s ‖x‖ (f x p) (f x (q + k))))).re) (W k q p)
    refine ⟨W, a, fun k q p => (b k q p).congr (fun x => ?_) rfl⟩
    --> k q p x : Space
    --> ⊢ (ph (-⟪k, x⟫) * ((starRingEnd ℂ) (↑√(w x) * amp h s ‖x‖ (f x (p + k)) (f x q)) * (↑√(w x) * amp h s ‖x‖ (f x p) (f x (q + k))))).re = …
    congr 1
    --> ⊢ ph (-⟪k, x⟫) * … = … * …
    rw [map_mul, Complex.conj_ofReal, mul_mul_mul_comm (√(w x) : ℂ), ← Complex.ofReal_mul, Real.mul_self_sqrt (w0 x)]
    --> ⊢ ph (-⟪k, x⟫) * (↑(w x) * …) = ph (-⟪k, x⟫) * ↑(yk kap 0 x / (2 * π)) * (↑(pw h s * ‖x‖ ^ (pe h s % 2)) * ((starRingEnd ℂ) (amp h s ‖x‖ (f x (p + k)) (f x q)) * amp h s ‖x‖ (f x p) (f x (q + k))))
    simp only [w, yk]; push_cast; /-> ⊢ ph (-⟪k, x⟫) * (↑(pw h s) / (2 * ↑π) * (Complex.exp (-↑kap * ↑‖x‖) / ↑‖x‖ * ↑‖x‖ ^ (pe h s % 2)) * …) = ph (-⟪k, x⟫) * (Complex.exp (-↑kap * ↑‖x‖) / ↑‖x‖ * ↑‖x‖ ^ 0 / (2 * ↑π)) * (↑(pw h s) * ↑‖x‖ ^ (pe h s % 2) * …) -/ ring
  choose! W a b using one
  --> W : ℕ → ℕ → Ker;  a : ∀ h ∈ range (4 * m + 1), ∀ s ∈ range (ns h), PK (W h s)
  --> b : ∀ h ∈ range (4 * m + 1), ∀ s ∈ range (ns h), ∀ (k q p : Space), HasInt (fun x => (ph (-⟪k, x⟫) * ↑(yk kap 0 x / (2 * π)) * (↑(pw h s * ‖x‖ ^ (pe h s % 2)) * ((starRingEnd ℂ) (amp h s ‖x‖ (f x (p + k)) (f x q)) * amp h s ‖x‖ (f x p) (f x (q + k))))).re) (W h s k q p)
  exact ⟨_, PK.sum _ fun h hh => PK.sum _ (a h hh), fun k q p =>
    (HasInt.sum _ fun h hh => HasInt.sum _ fun s hs => b h hh s hs k q p).congr (fun x => by simp only [K0_sos F, mul_sum, Complex.re_sum]) rfl⟩

lemma exists_W (F : Facts) : ∃ W : Ker, PK W ∧ ∀ (R : Space ≃ₗᵢ[ℝ] Space) k, R k = axis ‖k‖ → ∀ q p,
    W k q p = 2 * ((W0 ‖k‖ (R q) (R p)).re + (W0 ‖k‖ (mirror (R q)) (mirror (R p))).re) := by
  obtain ⟨S, hS⟩ := isometry_of mirror keeps_mirror
  --> S : Space ≃ₗᵢ[ℝ] Space;  hS : ∀ (x : Space), S x = mirror x
  obtain ⟨W1, a1, b1⟩ := exists_W1 F fr meas_fr
  --> W1 : Ker;  a1 : PK W1
  --> b1 : ∀ (k q p : Space), HasInt (fun x => (ph (-⟪k, x⟫) * ↑(yk kap 0 x / (2 * π)) * K0 ‖x‖ (fr x (p + k)) (fr x q) (fr x p) (fr x (q + k))).re) (W1 k q p)
  obtain ⟨W2, a2, b2⟩ := exists_W1 F (fun x v => S (fr x v)) (S.continuous.measurable.comp meas_fr)
  --> W2 : Ker;  a2 : PK W2
  --> b2 : ∀ (k q p : Space), HasInt (fun x => (ph (-⟪k, x⟫) * ↑(yk kap 0 x / (2 * π)) * K0 ‖x‖ (S (fr x (p + k))) (S (fr x q)) (S (fr x p)) (S (fr x (q + k)))).re) (W2 k q p)
  refine ⟨_, a1.add a2, fun R k hR q p => ?_⟩
  --> R : Space ≃ₗᵢ[ℝ] Space;  k : Space;  hR : R k = axis ‖k‖;  q p : Space
  --> ⊢ W1 k q p + W2 k q p = 2 * ((W0 ‖k‖ (R q) (R p)).re + (W0 ‖k‖ (mirror (R q)) (mirror (R p))).re)
  have h : ∀ q p, HasInt (fun x => (1 / (2 * π) * (wt kap ‖k‖ x * K0 ‖x‖ (fr x (p + axis ‖k‖)) (fr x q) (fr x p) (fr x (q + axis ‖k‖)))).re) (2 * (W0 ‖k‖ q p).re) := fun q p => by
    --> ⊢ HasInt (fun x => (1 / (2 * ↑π) * (wt kap ‖k‖ x * K0 ‖x‖ (fr x (p + axis ‖k‖)) (fr x q) (fr x p) (fr x (q + axis ‖k‖)))).re) (2 * (W0 ‖k‖ q p).re)
    refine ((ft_K0 F ‖k‖ _ q p _).mul (1 / (2 * π))).re.congr (fun _ => rfl) ?_
    --> ⊢ (1 / (2 * ↑π) * (4 * ↑π / (↑kap ^ 2 + ↑‖k‖ ^ 2) ^ (n + 1) * kern (Wk (↑‖k‖ * I)) (p + axis ‖k‖) q p (q + axis ‖k‖))).re = 2 * (W0 ‖k‖ q p).re
    have : (π : ℂ) ≠ 0 := by simp
    rw [← Complex.re_ofReal_mul, W0]; congr 1; push_cast; field_simp; /-> ⊢ 4 * … / (↑kap ^ 2 + ↑‖k‖ ^ 2) ^ (n + 1) = 2 ^ 2 * kern (Wk (↑‖k‖ * I)) (p + axis ‖k‖) q p (q + axis ‖k‖) / (↑kap ^ 2 + ↑‖k‖ ^ 2) ^ (n + 1) -/ ring
  have ms : ∀ x v, fr (mirror x) (mirror v) = mirror (fr x v) := fun x v => by
    --> x v : Space  ⊢ fr (mirror x) (mirror v) = mirror (fr x v)
    rw [fr, keeps_mirror.norm]; /-> ⊢ rotY (tau ((mirror x).ofLp 2) ‖x‖) (rotZ ((starRingEnd ℂ) (dir (mirror x))) (mirror v)) = mirror (fr x v) -/ simp [fr, mirror, rotY, rotZ, dir, map_ofNat, neg_div]
  have ma : ∀ v, mirror v + axis ‖k‖ = mirror (v + axis ‖k‖) := fun v => by
    --> v : Space  ⊢ mirror v + axis ‖k‖ = mirror (v + axis ‖k‖)
    rw [← hS, ← hS, map_add, hS (axis _)]; /-> ⊢ S v + axis ‖k‖ = S v + mirror (axis ‖k‖) -/ simp [mirror, axis]
  rw [mul_add, ← ((b1 k q p).add (b2 k q p)).2, ← (((h (R q) (R p)).add ((h (mirror (R q)) (mirror (R p))).comp S.measurePreserving)).comp R.measurePreserving).2]
  refine integral_congr_ae ?_
  filter_upwards [ae_tv, R.measurePreserving.quasiMeasurePreserving.ae ae_tv] with x h1 h2
  --> x : Space;  h1 : tv x ≠ 0;  h2 : tv (R x) ≠ 0  ⊢ (long)
  have e := Ks_frame F (g := fun v => fr (R x) (R v)) (fr_spec h1).1 (fun v w => ((fr_spec h2).1 _ _).trans (R.inner_map_map v w))
    (fun v => by simp only [(fr_spec h1).2, (fr_spec h2).2, R.inner_map_map, R.norm_map]) ‖x‖ (p + k) q p (q + k)
  --> e : Ks ‖x‖ (fr (R x) (R (p + k))) (fr (R x) (R q)) (fr (R x) (R p)) (fr (R x) (R (q + k))) = Ks ‖x‖ (fr x (p + k)) (fr x q) (fr x p) (fr x (q + k))
  --> ⊢ (long)
  simp only [Ks, map_add, hR] at e
  --> e : K0 ‖x‖ (fr (R x) (R p + axis ‖k‖)) (fr (R x) (R q)) (fr (R x) (R p)) (fr (R x) (R q + axis ‖k‖)) + K0 ‖x‖ (mirror (fr (R x) (R p + axis ‖k‖))) (mirror (fr (R x) (R q))) (mirror (fr (R x) (R p))) (mirror (fr (R x) (R q + axis ‖k‖))) = K0 ‖x‖ (fr x (p + k)) (fr x q) (fr x p) (fr x (q + k)) + K0 ‖x‖ (mirror (fr x (p + k))) (mirror (fr x q)) (mirror (fr x p)) (mirror (fr x (q + k)))
  --> ⊢ (long)
  simp only [← Complex.add_re, hS, ma, ms, wt, keeps_mirror.norm, R.norm_map, show ∀ v, mirror v 2 = v 2 from fun _ => rfl, inner_frame hR, yk]
  congr 1; push_cast
  linear_combination -(ph (-(‖k‖ * R x 2)) * Complex.exp (-kap * ‖x‖) / ‖x‖ / (2 * π)) * e
end CB
end

noncomputable section
namespace CB
open MeasureTheory Filter Topology Finset Numerics
open scoped RealInnerProductSpace ComplexConjugate Real
open Complex (I)

/-! ### The one-body term -/
lemma null_int {μ κ : ℝ} (m0 : 0 < μ) (k0 : 0 < κ) {d b : ℕ} (den : ℝ → ℝ) (hd : den = fun r => (μ ^ 2 + r ^ 2) * (κ ^ 2 + r ^ 2) ^ (d + 1)) (hb : b < 2 * d + 1) (c : ℕ) (p : Space) :
    HasInt (fun k : Space => (‖k‖ * I) ^ b * null c (I * (⟪p, k⟫ / ‖k‖ : ℝ)) (-‖p‖ ^ 2) / den ‖k‖) 0 := by
  have i := radial_int (f := fun r => r ^ b / den r) (C := 1 / κ ^ (2 * d - b)) (by simp only [hd]; fun_prop) k0 fun r hr => by
    --> r : ℝ;  hr : r > 0  ⊢ |r ^ 2 * (r ^ b / den r)| ≤ 1 / κ ^ (2 * d - b) / (κ ^ 2 + r ^ 2)
    have l : r ^ b * κ ^ (2 * d - b) ≤ (κ ^ 2 + r ^ 2) ^ d := by
      rw [← Real.sq_sqrt (by positivity : 0 ≤ κ ^ 2 + r ^ 2), ← pow_mul, ← pow_mul_pow_sub _ (by omega : b ≤ 2 * d)]
      --> ⊢ r ^ b * κ ^ (2 * d - b) ≤ √(κ ^ 2 + r ^ 2) ^ b * √(κ ^ 2 + r ^ 2) ^ (2 * d - b)
      gcongr <;> exact Real.le_sqrt_of_sq_le (by nlinarith)
    simp only [hd]
    --> ⊢ |r ^ 2 * (r ^ b / ((μ ^ 2 + r ^ 2) * (κ ^ 2 + r ^ 2) ^ (d + 1)))| ≤ 1 / κ ^ (2 * d - b) / (κ ^ 2 + r ^ 2)
    rw [abs_of_pos (by positivity), div_div, ← mul_div_assoc, div_le_div_iff₀ (by positivity) (by positivity), one_mul, pow_succ _ d, mul_assoc, ← mul_assoc (r ^ b)]
    --> ⊢ r ^ 2 * (r ^ b * κ ^ (2 * d - b) * (κ ^ 2 + r ^ 2)) ≤ (μ ^ 2 + r ^ 2) * ((κ ^ 2 + r ^ 2) ^ d * (κ ^ 2 + r ^ 2))
    gcongr; /-> ⊢ r ^ 2 ≤ μ ^ 2 + r ^ 2 -/ nlinarith
  --> i : IntegrableOn (fun r => r ^ 2 * (r ^ b / den r)) (Set.Ioi 0) volume
  have s := spherical (fun s => null c s 1) (fun r => (r ^ b / den r : ℝ)) (by unfold null; fun_prop) (by simp only [hd]; /-> ⊢ Measurable fun r => ↑(r ^ b / ((μ ^ 2 + r ^ 2) * (κ ^ 2 + r ^ 2) ^ (d + 1))) -/ fun_prop)
    (Integrable.congr (Integrable.ofReal (𝕜 := ℂ) i) (ae_of_all _ fun r => by simp))
  --> s : HasInt (fun x => null c (↑(x.ofLp 2 / ‖x‖)) 1 * ↑(‖x‖ ^ b / den ‖x‖)) ((2 * ↑π * ∫ (a : ℝ) in -1..1, null c (↑a) 1) * ∫ (r : ℝ) in Set.Ioi 0, ↑r ^ 2 * ↑(r ^ b / den r))
  refine ((s.comp (house p).measurePreserving).mul (I ^ b * (I * ‖p‖) ^ c)).congr (fun k => ?_) ?_
  --> k : Space
  --> ⊢ I ^ b * (I * ↑‖p‖) ^ c * (null c (↑(((house p) k).ofLp 2 / ‖(house p) k‖)) 1 * ↑(‖(house p) k‖ ^ b / den ‖(house p) k‖)) = …
  · have e : (1 + (-1) ^ c) / 2 * (-‖p‖ ^ 2 : ℂ) ^ (c / 2) = (1 + (-1) ^ c) / 2 * (I * ‖p‖) ^ c := by
      rcases c.even_or_odd with h | h
      --> h : Even c
      · rw [show (-‖p‖ ^ 2 : ℂ) = (I * ‖p‖) ^ 2 by simp [mul_pow], ← pow_mul, Nat.two_mul_div_two_of_even h]
      --> h : Odd c
      · simp [h.neg_one_pow]
    simp only [null, e, inner_frame (house_self p), one_pow, (house p).norm_map]; push_cast; /-> ⊢ I ^ b * (I * ↑‖p‖) ^ c * (((↑c + 1) * (↑(((house p) k).ofLp 2) / ↑‖k‖) ^ c - (1 + (-1) ^ c) / 2 * 1) * (↑‖k‖ ^ b / ↑(den ‖k‖))) = (↑‖k‖ * I) ^ b * ((↑c + 1) * (I * (↑‖p‖ * ↑(((house p) k).ofLp 2) / ↑‖k‖)) ^ c - (1 + (-1) ^ c) / 2 * (I * ↑‖p‖) ^ c) / ↑(den ‖k‖) -/ ring
  --> ⊢ I ^ b * (I * ↑‖p‖) ^ c * ((2 * ↑π * ∫ (a : ℝ) in -1..1, null c (↑a) 1) * ∫ (r : ℝ) in Set.Ioi 0, ↑r ^ 2 * ↑(r ^ b / den r)) = 0
  · have : ∫ s in (-1 : ℝ)..1, ((c + 1) * s ^ c - (1 + (-1) ^ c) / 2) = 0 := by
      rw [intervalIntegral.integral_sub (by apply Continuous.intervalIntegrable; fun_prop) (by simp)]; simp; field_simp; /-> ⊢ (1 - (-1) ^ (c + 1)) * 2 - (1 + 1) * (1 + (-1) ^ c) = 2 * 0 -/ ring
    have := congrArg Complex.ofReal this
    --> this : ↑(∫ (s : ℝ) in -1..1, (↑c + 1) * s ^ c - (1 + (-1) ^ c) / 2) = ↑0
    rw [← intervalIntegral.integral_ofReal] at this; push_cast at this
    --> this : ∫ (x : ℝ) in -1..1, (↑c + 1) * ↑x ^ c - (1 + (-1) ^ c) / 2 = 0
    simp only [null, one_pow, mul_one, this, mul_zero, zero_mul]

def tsum1 (p : Space) : ℂ := ∑ j ∈ range (2 * m), ∑ v ∈ range (n + 2), pol (4 * m) (cp v j) (-‖p‖ ^ 2) * Jc (ka v + 1) (v - 1 + j) p +
  pol (4 * m) ct (-‖p‖ ^ 2)

lemma Jc_zero {a b : ℝ} (ha : 0 < a) (hb : 0 < b) (i) : Jc (a + b) (0 + i) 0 = i.factorial / (a + b : ℂ) ^ (i + 1) := by
  have g := gammaC (a := a + b) (by simp; positivity) i
  --> g : IntegrableOn (fun x => ↑x ^ i * Complex.exp (-(↑a + ↑b) * ↑x)) (Set.Ioi 0) volume ∧ ∫ (x : ℝ) in Set.Ioi 0, ↑x ^ i * Complex.exp (-(↑a + ↑b) * ↑x) = ↑i.factorial / (↑a + ↑b) ^ (i + 1)
  have e : Set.EqOn (fun r : ℝ => (r : ℂ) ^ i * Complex.exp (-(a + b) * r))
      (fun r => r ^ 2 * (Real.exp (-a * r) / r * (Real.exp (-b * r) / r * r ^ i) : ℝ)) (Set.Ioi 0) := fun r (hr : 0 < r) => by
    --> r : ℝ;  hr : 0 < r
    --> ⊢ (fun r => ↑r ^ i * Complex.exp (-(↑a + ↑b) * ↑r)) r = (fun r => ↑r ^ 2 * ↑(rexp (-a * r) / r * (rexp (-b * r) / r * r ^ i))) r
    have := Complex.ofReal_ne_zero.2 hr.ne'
    --> this : ↑r ≠ 0
    simp only [neg_add, add_mul, Complex.exp_add]; push_cast; /-> ⊢ ↑r ^ i * (Complex.exp (-↑a * ↑r) * Complex.exp (-↑b * ↑r)) = ↑r ^ 2 * (Complex.exp (-↑a * ↑r) / ↑r * (Complex.exp (-↑b * ↑r) / ↑r * ↑r ^ i)) -/ field_simp
  have s := (spherical (fun _ => 1) (fun r => (Real.exp (-a * r) / r * (Real.exp (-b * r) / r * r ^ i) : ℝ)) continuous_const (by fun_prop) (g.1.congr_fun e measurableSet_Ioi)).2
  --> s : ∫ (x : Space), (fun x => 1 * ↑(rexp (-a * ‖x‖) / ‖x‖ * (rexp (-b * ‖x‖) / ‖x‖ * ‖x‖ ^ i))) x = (2 * ↑π * ∫ (a : ℝ) in -1..1, 1) * ∫ (r : ℝ) in Set.Ioi 0, ↑r ^ 2 * ↑(rexp (-a * r) / r * (rexp (-b * r) / r * r ^ i))
  rw [← setIntegral_congr_fun measurableSet_Ioi e, g.2] at s
  --> s : … = (2 * ↑π * ∫ (a : ℝ) in -1..1, 1) * (↑i.factorial / (↑a + ↑b) ^ (i + 1))
  apply mul_left_cancel₀ (by simp : (4 * π : ℂ) ≠ 0)
  --> ⊢ 4 * ↑π * Jc (a + b) (0 + i) 0 = 4 * ↑π * (↑i.factorial / (↑a + ↑b) ^ (i + 1))
  rw [← (ft_yk2 ha hb 0 i 0).2]
  --> ⊢ ∫ (x : Space), (fun x => ph (-⟪0, x⟫) * ↑(yk a 0 x * yk b i x)) x = …
  simp only [inner_zero_left, neg_zero, ph_zero, yk, pow_zero, mul_one, s, intervalIntegral.integral_const, Complex.real_smul]; push_cast; /-> ⊢ 2 * ↑π * (1 - -1) * (↑i.factorial / (↑a + ↑b) ^ (i + 1)) = 4 * ↑π * (↑i.factorial / (↑a + ↑b) ^ (i + 1)) -/ ring

lemma shifted_int (F : Facts) {b c : ℕ} (h : b + c < 2 * m - 1) (p : Space) :
    HasInt (fun k : Space => (-‖k‖ ^ 2 : ℂ) ^ b * ((c + 1) * (-⟪p, k⟫ : ℂ) ^ c) / (1 + ‖k‖ ^ 2) ^ (2 * m))
      (2 * π ^ 2 * ((1 + (-1) ^ c) / 2 * (-‖p‖ ^ 2) ^ (c / 2) * ∑ j ∈ range (2 * m), (ry (b + c / 2) j : ℂ) * j.factorial)) := by
  have a := null_int one_pos one_pos (d := 2 * m - 2) (b := 2 * b + c) (fun r => (1 + r ^ 2) ^ (2 * m))
    (by ext r; rw [one_pow, ← pow_succ']; congr 1; omega) (by omega) c p
  --> a : HasInt (fun k => (↑‖k‖ * I) ^ (2 * b + c) * null c (I * ↑(⟪p, k⟫ / ‖k‖)) (-↑‖p‖ ^ 2) / ↑((1 + ‖k‖ ^ 2) ^ (2 * m))) 0
  refine (a.add ((HasInt.sum (range (2 * m)) fun j _ => (conv_Phi one_pos one_pos 0 j 0).mul (ry (b + c / 2) j * 2 ^ (j + 1) : ℂ)).mul
    ((1 + (-1) ^ c) / 2 * (-‖p‖ ^ 2) ^ (c / 2) : ℂ))).ae ((Measure.ae_ne volume 0).mono fun k hk => ?_) ?_
  --> k : Space;  hk : k ≠ 0
  --> ⊢ (↑‖k‖ * I) ^ (2 * b + c) * null c (I * ↑(⟪p, k⟫ / ‖k‖)) (-↑‖p‖ ^ 2) / ↑((1 + ‖k‖ ^ 2) ^ (2 * m)) + … * ∑ i ∈ range (2 * m), ↑(ry (b + c / 2) i) * 2 ^ (i + 1) * (Phi 1 0 k * Phi 1 i (0 + k)) = (-↑‖k‖ ^ 2) ^ b * ((↑c + 1) * (-↑⟪p, k⟫) ^ c) / (1 + ↑‖k‖ ^ 2) ^ (2 * m)
  · have n0 : (‖k‖ : ℂ) ≠ 0 := by simpa
    have b0 : (1 + ‖k‖ ^ 2 : ℂ) ≠ 0 := by norm_cast; /-> ⊢ ¬1 + ‖k‖ ^ 2 = 0 -/ positivity
    have e1 : ∑ j ∈ range (2 * m), ry (b + c / 2) j * 2 ^ (j + 1) * (Phi 1 0 k * Phi 1 j (0 + k)) = (-‖k‖ ^ 2) ^ (b + c / 2) / (1 + ‖k‖ ^ 2) ^ (2 * m) := by
      have := id_ry F (e := b + c / 2) (by omega) (-‖k‖ ^ 2)
      --> this : (-↑‖k‖ ^ 2) ^ (b + c / 2) * (1 - -↑‖k‖ ^ 2) = ∑ j ∈ range (2 * m), ↑(ry (b + c / 2) j) * 2 ^ (j + 1) * pol (2 * m) (xp j) (-↑‖k‖ ^ 2)
      rw [sub_neg_eq_add] at this
      --> this : (-↑‖k‖ ^ 2) ^ (b + c / 2) * (1 + ↑‖k‖ ^ 2) = …
      rw [← mul_div_mul_right _ _ b0, this, sum_div]; refine sum_congr rfl fun j hj => ?_
      --> j : ℕ;  hj : j ∈ range (2 * m)
      --> ⊢ … = ↑(ry (b + c / 2) j) * 2 ^ (j + 1) * pol (2 * m) (xp j) (-↑‖k‖ ^ 2) / ((1 + ↑‖k‖ ^ 2) ^ (2 * m) * (1 + ↑‖k‖ ^ 2))
      rw [id_XP F (mem_range.1 hj), Phi_zero, zero_add, one_pow]; push_cast; /-> ⊢ ↑(ry (b + c / 2) j) * 2 ^ (j + 1) * (1 / (1 + ↑‖k‖ ^ 2) * Phi 1 j k) = ↑(ry (b + c / 2) j) * 2 ^ (j + 1) * ((1 + ↑‖k‖ ^ 2) ^ (2 * m) * Phi 1 j k) / … -/ field_simp
    have sq : (‖k‖ * I) ^ 2 = -‖k‖ ^ 2 := by simp [mul_pow]
    have e2 : (1 + (-1) ^ c) / 2 * (-‖k‖ ^ 2 : ℂ) ^ (c / 2) = (1 + (-1) ^ c) / 2 * (‖k‖ * I) ^ c := by
      rcases c.even_or_odd with h | h
      --> h : Even c
      · rw [← sq, ← pow_mul, Nat.two_mul_div_two_of_even h]
      --> h : Odd c
      · simp [h.neg_one_pow]
    rw [e1, null, pow_add, pow_add, pow_mul (‖k‖ * I), sq, show (-⟪p, k⟫ : ℂ) = ‖k‖ * I * (I * (⟪p, k⟫ / ‖k‖ : ℝ)) by push_cast; field_simp; simp, mul_pow (‖k‖ * I)]
    --> ⊢ (-↑‖k‖ ^ 2) ^ b * (↑‖k‖ * I) ^ c * ((↑c + 1) * (I * ↑(⟪p, k⟫ / ‖k‖)) ^ c - …) / ↑((1 + ‖k‖ ^ 2) ^ (2 * m)) + (1 + (-1) ^ c) / 2 * (-↑‖p‖ ^ 2) ^ (c / 2) * ((-↑‖k‖ ^ 2) ^ b * (-↑‖k‖ ^ 2) ^ (c / 2) / (1 + ↑‖k‖ ^ 2) ^ (2 * m)) = (-↑‖k‖ ^ 2) ^ b * ((↑c + 1) * ((↑‖k‖ * I) ^ c * (I * ↑(⟪p, k⟫ / ‖k‖)) ^ c)) / (1 + ↑‖k‖ ^ 2) ^ (2 * m)
    push_cast
    --> ⊢ (-↑‖k‖ ^ 2) ^ b * (↑‖k‖ * I) ^ c * ((↑c + 1) * (I * (↑⟪p, k⟫ / ↑‖k‖)) ^ c - …) / (1 + ↑‖k‖ ^ 2) ^ (2 * m) + … = (-↑‖k‖ ^ 2) ^ b * ((↑c + 1) * ((↑‖k‖ * I) ^ c * (I * (↑⟪p, k⟫ / ↑‖k‖)) ^ c)) / (1 + ↑‖k‖ ^ 2) ^ (2 * m)
    generalize (-‖k‖ ^ 2 : ℂ) = A at e2 ⊢; generalize (-‖p‖ ^ 2 : ℂ) = B; generalize (1 + ‖k‖ ^ 2 : ℂ) ^ (2 * m) = C
    --> A : ℂ;  e2 : (1 + (-1) ^ c) / 2 * A ^ (c / 2) = (1 + (-1) ^ c) / 2 * (↑‖k‖ * I) ^ c;  B C : ℂ
    --> ⊢ A ^ b * (↑‖k‖ * I) ^ c * (… - (1 + (-1) ^ c) / 2 * B ^ (c / 2)) / C + (1 + (-1) ^ c) / 2 * B ^ (c / 2) * (A ^ b * A ^ (c / 2) / C) = A ^ b * … / C
    linear_combination A ^ b * B ^ (c / 2) / C * e2
  --> ⊢ 0 + … * ∑ i ∈ range (2 * m), ↑(ry (b + c / 2) i) * 2 ^ (i + 1) * (2 * ↑π ^ 2 * Jc (1 + 1) (0 + i) 0) = 2 * ↑π ^ 2 * ((1 + (-1) ^ c) / 2 * (-↑‖p‖ ^ 2) ^ (c / 2) * …)
  · simp only [Jc_zero one_pos one_pos, mul_sum]; rw [zero_add]; refine sum_congr rfl fun j _ => ?_
    --> j : ℕ;  x✝ : j ∈ range (2 * m)
    --> ⊢ … * (↑(ry (b + c / 2) j) * 2 ^ (j + 1) * (2 * ↑π ^ 2 * (↑j.factorial / (↑1 + ↑1) ^ (j + 1)))) = 2 * ↑π ^ 2 * (… * (↑(ry (b + c / 2) j) * ↑j.factorial))
    rw [Complex.ofReal_one, one_add_one_eq_two]; /-> ⊢ … * (↑(ry (b + c / 2) j) * 2 ^ (j + 1) * (2 * ↑π ^ 2 * (↑j.factorial / 2 ^ (j + 1)))) = … -/ field_simp

lemma diag_int (F : Facts) (p : Space) : HasInt (fun k : Space => c1 * Diag (-‖p‖ ^ 2 + ‖k‖ * I * (I * (⟪p, k⟫ / ‖k‖ : ℝ)) + (‖k‖ * I) ^ 2 / 2)
    (I * (⟪p, k⟫ / ‖k‖ : ℝ) + ‖k‖ * I / 2) (‖k‖ * I) / (denK ‖k‖ * (1 + ‖p + k‖ ^ 2) ^ (2 * m))) (2 * π ^ 2 * tsum1 p) := by
  have k0 := kap_pos F
  --> k0 : 0 < kap
  refine ((((HasInt.sum (range (2 * m)) fun j _ => HasInt.sum (range (n + 2)) fun v _ => (conv_Phi (ka_pos F v) one_pos (v - 1) j p).mul (pol (4 * m) (cp v j) (-‖p‖ ^ 2))).add
    (HasInt.sum (range (2 * m + 1)) fun c _ => HasInt.sum (range (2 * n + 1)) fun b hb => (null_int (mu_pos F) k0 denK rfl (mem_range.1 hb) c p).mul (pol (4 * m) (cn b c) (-‖p‖ ^ 2)))).add
    (HasInt.sum (range (2 * m - 1)) fun c _ => HasInt.sum (range (2 * m - 1 - c)) fun b hb =>
      ((shifted_int F (b := b) (c := c) (by rw [mem_range] at hb; omega) p).comp (measurePreserving_add_left volume p)).mul (pol (4 * m) (cq b c) (-‖p‖ ^ 2)))).add
    (HasInt.sum (range (n + 2)) fun v _ => (conv_Phi k0 (ka_pos F v) 0 (v - 1) 0).mul (pol (4 * m) (cr v) (-‖p‖ ^ 2) * (kap + ka v) ^ (v - 1 + 1)))).ae
    ((Measure.ae_ne volume 0).mono fun k hk => ?_) ?_
  --> k : Space;  hk : k ≠ 0  ⊢ (long)
  · have h := id_fractions F (-‖p‖ ^ 2) (I * (⟪p, k⟫ / ‖k‖ : ℝ)) (‖k‖ * I)
    have n0 : (‖k‖ : ℂ) ≠ 0 := by simpa
    have e1 : -‖p‖ ^ 2 + 2 * (‖k‖ * I) * (I * (⟪p, k⟫ / ‖k‖ : ℝ)) + (‖k‖ * I) ^ 2 = -‖p + k‖ ^ 2 := by
      rw [← Complex.ofReal_pow ‖p + k‖, norm_add_sq_real]; push_cast; field_simp; simp only [Complex.I_sq]; /-> ⊢ -↑‖p‖ ^ 2 + 2 * -1 * ↑⟪p, k⟫ + ↑‖k‖ ^ 2 * -1 = -(↑‖p‖ ^ 2 + 2 * ↑⟪p, k⟫ + ↑‖k‖ ^ 2) -/ ring
    generalize c1 * Diag _ _ _ = D at h ⊢
    --> D : ℂ  ⊢ (long)
    have e2 : -‖p‖ ^ 2 + ‖k‖ * I * (I * (⟪p, k⟫ / ‖k‖ : ℝ)) = -⟪p, p + k⟫ := by
      rw [inner_add_right, real_inner_self_eq_norm_sq]; push_cast; field_simp; simp only [Complex.I_sq]; /-> ⊢ -↑‖p‖ ^ 2 + -1 * ↑⟪p, k⟫ = -(↑‖p‖ ^ 2 + ↑⟪p, k⟫) -/ ring
    rw [e1, e2, show (‖k‖ * I) ^ 2 = -‖k‖ ^ 2 by simp [mul_pow]] at h
    simp only [sub_neg_eq_add] at h
    rw [show (mu ^ 2 + ‖k‖ ^ 2 : ℂ) * (kap ^ 2 + ‖k‖ ^ 2) ^ (n + 1) = denK ‖k‖ by simp [denK]] at h
    have a0 : (kap ^ 2 + ‖k‖ ^ 2 : ℂ) ≠ 0 := by norm_cast; /-> ⊢ ¬kap ^ 2 + ‖k‖ ^ 2 = 0 -/ positivity
    have b0 : (1 + ‖p + k‖ ^ 2 : ℂ) ≠ 0 := by norm_cast; /-> ⊢ ¬1 + ‖p + k‖ ^ 2 = 0 -/ positivity
    have d0 := Complex.ofReal_ne_zero.2 (denK_pos F ‖k‖).ne'
    --> d0 : ↑(denK ‖k‖) ≠ 0  ⊢ (long)
    rw [← mul_div_mul_left D _ a0, h, mul_add (kap ^ 2 + ‖k‖ ^ 2 : ℂ), mul_add (kap ^ 2 + ‖k‖ ^ 2 : ℂ), add_div, add_div, add_div]
    simp only [mul_sum, sum_mul, sum_div]
    refine congrArg₂ _ (congrArg₂ _ (congrArg₂ _ (sum_congr rfl fun j hj => sum_congr rfl fun v hv => ?_) (sum_congr rfl fun j hj => sum_congr rfl fun v hv => ?_))
      (sum_congr rfl fun j hj => sum_congr rfl fun v hv => ?_)) (sum_congr rfl fun v hv => ?_)
    --> j : ℕ;  hj : j ∈ range (2 * m);  v : ℕ;  hv : v ∈ range (n + 2)
    --> ⊢ pol (4 * m) (cp v j) (-↑‖p‖ ^ 2) * (Phi (ka v) (v - 1) k * Phi 1 j (p + k)) = (↑kap ^ 2 + ↑‖k‖ ^ 2) * (pol (4 * m) (cp v j) (-↑‖p‖ ^ 2) * pol (n + 1) (kp v) (-↑‖k‖ ^ 2) * pol (2 * m) (xp j) (-↑‖p + k‖ ^ 2)) / ((↑kap ^ 2 + ↑‖k‖ ^ 2) * …)
    · rw [id_KP F (mem_range.1 hv), id_XP F (mem_range.1 hj)]; /-> ⊢ … = (↑kap ^ 2 + ↑‖k‖ ^ 2) * (pol (4 * m) (cp v j) (-↑‖p‖ ^ 2) * (↑(denK ‖k‖) * Phi (ka v) (v - 1) k) * ((1 + ↑‖p + k‖ ^ 2) ^ (2 * m) * Phi 1 j (p + k))) / … -/ field_simp
    --> j : ℕ;  hj : j ∈ range (2 * m + 1);  v : ℕ;  hv : v ∈ range (2 * n + 1)
    --> ⊢ pol (4 * m) (cn v j) (-↑‖p‖ ^ 2) * ((↑‖k‖ * I) ^ v * null j (I * ↑(⟪p, k⟫ / ‖k‖)) (-↑‖p‖ ^ 2) / ↑(denK ‖k‖)) = (↑kap ^ 2 + ↑‖k‖ ^ 2) * ((1 + ↑‖p + k‖ ^ 2) ^ (2 * m) * (pol (4 * m) (cn v j) (-↑‖p‖ ^ 2) * (↑‖k‖ * I) ^ v * null j (I * ↑(⟪p, k⟫ / ‖k‖)) (-↑‖p‖ ^ 2))) / ((↑kap ^ 2 + ↑‖k‖ ^ 2) * …)
    · field_simp
    --> j : ℕ;  hj : j ∈ range (2 * m - 1);  v : ℕ;  hv : v ∈ range (2 * m - 1 - j)
    --> ⊢ pol (4 * m) (cq v j) (-↑‖p‖ ^ 2) * ((-↑‖p + k‖ ^ 2) ^ v * ((↑j + 1) * (-↑⟪p, p + k⟫) ^ j) / (1 + ↑‖p + k‖ ^ 2) ^ (2 * m)) = (↑kap ^ 2 + ↑‖k‖ ^ 2) * (↑(denK ‖k‖) * (pol (4 * m) (cq v j) (-↑‖p‖ ^ 2) * ((-↑‖p + k‖ ^ 2) ^ v * ((↑j + 1) * (-↑⟪p, p + k⟫) ^ j)))) / ((↑kap ^ 2 + ↑‖k‖ ^ 2) * …)
    · field_simp
    --> v : ℕ;  hv : v ∈ range (n + 2)
    --> ⊢ pol (4 * m) (cr v) (-↑‖p‖ ^ 2) * (↑kap + ↑(ka v)) ^ (v - 1 + 1) * (Phi kap 0 k * Phi (ka v) (v - 1) (0 + k)) = (1 + ↑‖p + k‖ ^ 2) ^ (2 * m) * (pol (4 * m) (cr v) (-↑‖p‖ ^ 2) * ((↑kap + ↑(ka v)) ^ (v - 1 + 1) * pol (n + 1) (kp v) (-↑‖k‖ ^ 2))) / ((↑kap ^ 2 + ↑‖k‖ ^ 2) * …)
    · rw [id_KP F (mem_range.1 hv), Phi_zero, zero_add]; push_cast; /-> ⊢ … * (1 / (↑kap ^ 2 + ↑‖k‖ ^ 2) * Phi (ka v) (v - 1) k) = (1 + ↑‖p + k‖ ^ 2) ^ (2 * m) * (pol (4 * m) (cr v) (-↑‖p‖ ^ 2) * ((↑kap + ↑(ka v)) ^ (v - 1 + 1) * (↑(denK ‖k‖) * Phi (ka v) (v - 1) k))) / … -/ field_simp
  · simp only [mul_zero, sum_const_zero, add_zero, tsum1, id_ct F, mul_left_comm _ (2 * π ^ 2 : ℂ), ← mul_sum, ← mul_add]
    rw [add_right_comm, add_assoc]; congr 3; refine sum_congr rfl fun v hv => ?_
    --> v : ℕ;  hv : v ∈ range (n + 2)
    --> ⊢ pol (4 * m) (cr v) (-↑‖p‖ ^ 2) * (↑kap + ↑(ka v)) ^ (v - 1 + 1) * Jc (kap + ka v) (0 + (v - 1)) 0 = pol (4 * m) (cr v) (-↑‖p‖ ^ 2) * ↑(v - 1).factorial
    have : (kap + ka v : ℂ) ≠ 0 := by norm_cast; /-> ⊢ ¬kap + ka v = 0 -/ exact (add_pos k0 (ka_pos F v)).ne'
    rw [Jc_zero k0 (ka_pos F v)]; /-> ⊢ … * (↑(v - 1).factorial / (↑kap + ↑(ka v)) ^ (v - 1 + 1)) = … -/ field_simp

lemma enclose (F : Facts) {i : ℕ} (h2 : i < 2) {x a b : ℝ} (x0 : 0 ≤ x) (a0 : 0 ≤ a) (b0 : 0 ≤ b) (l0 : 0 ≤ lo i) (lh : lo i ≤ hi i) (one : 1 ≤ a + b * lo i ^ 2) :
    c2 * (a + b * mid i) ^ nM * ((∑ e ∈ range (4 * m + 1), ca i e * (-x) ^ e) * ∫ s in lo i..hi i, 1 / (a + b * s ^ 2)) ≤ arc i x b (a + b * mid i) := by
  obtain ⟨m0, w1, w2, last, mom⟩ := (F.2.2.2.2.2.2.2.2.2.2.2.2.2.2.2.2.2.2.2.2.2.1) i h2
  --> m0 : 0 < mid i;  w1 : mid i - lo i ^ 2 ≤ wid i;  w2 : hi i ^ 2 - mid i ≤ wid i
  --> last : c2 * (wid i ^ nM * (hi i - lo i)) ≤ Numerics.em i nM
  --> mom : ∀ e < nM, |∑ j ∈ range (e + 1), c2 / (2 * ↑j + 1) * (↑(e.choose j) * (-1) ^ j * mid i ^ (e - j) * (hi i ^ (2 * j + 1) - lo i ^ (2 * j + 1))) - am i e| ≤ Numerics.em i e
  have c0 := (F.2.2.2.2.2.2.2.2.2.2.2.2.2.2.2.2.2.2.2.2.1).1
  --> c0 : 0 < c2
  have D0 : 0 ≤ a + b * mid i := by positivity
  generalize hD : a + b * mid i = D at D0
  --> D : ℝ;  hD : a + b * mid i = D;  D0 : 0 ≤ D  ⊢ c2 * D ^ nM * … ≤ arc i x b D
  have ge : ∀ s ∈ Set.uIcc (lo i) (hi i), 1 ≤ a + b * s ^ 2 ∧ |mid i - s ^ 2| ≤ wid i := fun s hs => by
    --> s : ℝ;  hs : s ∈ Set.uIcc (lo i) (hi i)  ⊢ 1 ≤ a + b * s ^ 2 ∧ |mid i - s ^ 2| ≤ wid i
    rw [Set.uIcc_of_le lh] at hs
    --> hs : s ∈ Set.Icc (lo i) (hi i)
    have p := pow_le_pow_left₀ l0 hs.1 2
    --> p : lo i ^ 2 ≤ s ^ 2
    have q := pow_le_pow_left₀ (l0.trans hs.1) hs.2 2
    --> q : s ^ 2 ≤ hi i ^ 2
    exact ⟨by nlinarith, abs_le.2 ⟨by linarith, by linarith⟩⟩
  have ii : ∀ f : ℝ → ℝ, Continuous f → IntervalIntegrable (fun s => f s / (a + b * s ^ 2)) volume (lo i) (hi i) := fun f hf =>
    (hf.continuousOn.div (by fun_prop) fun s hs => by linarith [(ge s hs).1]).intervalIntegrable
  have mom : ∀ e < nM, |c2 * (∫ s in lo i..hi i, (mid i - s ^ 2) ^ e) - am i e| ≤ Numerics.em i e := fun e he => by
    --> e : ℕ;  he : e < nM
    --> ⊢ |(c2 * ∫ (s : ℝ) in lo i..hi i, (mid i - s ^ 2) ^ e) - am i e| ≤ Numerics.em i e
    refine le_of_eq_of_le ?_ (mom e he); congr 2
    --> ⊢ c2 * … = ∑ j ∈ range (e + 1), c2 / (2 * ↑j + 1) * (↑(e.choose j) * (-1) ^ j * mid i ^ (e - j) * (hi i ^ (2 * j + 1) - lo i ^ (2 * j + 1)))
    simp only [sub_eq_neg_add (mid i), add_pow, neg_pow (_ ^ 2), ← pow_mul]
    --> ⊢ c2 * ∫ (s : ℝ) in lo i..hi i, ∑ x ∈ range (e + 1), (-1) ^ x * s ^ (2 * x) * mid i ^ (e - x) * ↑(e.choose x) = …
    rw [intervalIntegral.integral_finsetSum fun j _ => by apply Continuous.intervalIntegrable; fun_prop, mul_sum]
    --> ⊢ ∑ i_1 ∈ range (e + 1), c2 * ∫ (x : ℝ) in lo i..hi i, (-1) ^ i_1 * x ^ (2 * i_1) * mid i ^ (e - i_1) * ↑(e.choose i_1) = …
    exact sum_congr rfl fun j _ => by simp; /-> j : ℕ;  x✝ : j ∈ range (e + 1)  ⊢ c2 * ((-1) ^ j * (… / (2 * ↑j + 1)) * mid i ^ (e - j) * ↑(e.choose j)) = c2 / (2 * ↑j + 1) * (↑(e.choose j) * (-1) ^ j * mid i ^ (e - j) * (hi i ^ (2 * j + 1) - lo i ^ (2 * j + 1))) -/ ring
  have rem : |∫ s in lo i..hi i, (mid i - s ^ 2) ^ nM / (a + b * s ^ 2)| ≤ wid i ^ nM * (hi i - lo i) := by
    rw [← abs_of_nonneg (sub_nonneg.2 lh), ← Real.norm_eq_abs]
    --> ⊢ ‖∫ (s : ℝ) in lo i..hi i, (mid i - s ^ 2) ^ nM / (a + b * s ^ 2)‖ ≤ wid i ^ nM * |hi i - lo i|
    refine intervalIntegral.norm_integral_le_of_norm_le_const fun s hs => ?_
    --> s : ℝ;  hs : s ∈ Set.uIoc (lo i) (hi i)  ⊢ ‖(mid i - s ^ 2) ^ nM / (a + b * s ^ 2)‖ ≤ wid i ^ nM
    obtain ⟨p, q⟩ := ge s (Set.uIoc_subset_uIcc hs)
    --> p : 1 ≤ a + b * s ^ 2;  q : |mid i - s ^ 2| ≤ wid i
    rw [norm_div, norm_pow]
    --> ⊢ ‖mid i - s ^ 2‖ ^ nM / ‖a + b * s ^ 2‖ ≤ wid i ^ nM
    exact (div_le_self (by positivity) (p.trans (le_abs_self _))).trans (pow_le_pow_left₀ (norm_nonneg _) q _)
  have geo : D ^ nM * (∫ s in lo i..hi i, 1 / (a + b * s ^ 2)) - b ^ nM * ∫ s in lo i..hi i, (mid i - s ^ 2) ^ nM / (a + b * s ^ 2) =
      ∑ e ∈ range nM, (∫ s in lo i..hi i, (mid i - s ^ 2) ^ e) * (b ^ e * D ^ (nM - 1 - e)) := by
    simp only [← intervalIntegral.integral_mul_const]
    --> ⊢ … = ∑ x ∈ range nM, ∫ (x_1 : ℝ) in lo i..hi i, (mid i - x_1 ^ 2) ^ x * (b ^ x * D ^ (nM - 1 - x))
    rw [← intervalIntegral.integral_const_mul, ← intervalIntegral.integral_const_mul, ← intervalIntegral.integral_sub ((ii _ continuous_const).const_mul _) ((ii _ (by fun_prop)).const_mul _),
      ← intervalIntegral.integral_finsetSum fun j _ => by apply Continuous.intervalIntegrable; /-> j : ℕ;  x✝ : j ∈ range nM  ⊢ Continuous fun x => (mid i - x ^ 2) ^ j * (b ^ j * D ^ (nM - 1 - j)) -/ fun_prop]
    --> ⊢ ∫ (x : ℝ) in lo i..hi i, D ^ nM * (1 / (a + b * x ^ 2)) - b ^ nM * ((mid i - x ^ 2) ^ nM / (a + b * x ^ 2)) = ∫ (x : ℝ) in lo i..hi i, ∑ i_1 ∈ range nM, (mid i - x ^ 2) ^ i_1 * (b ^ i_1 * D ^ (nM - 1 - i_1))
    refine intervalIntegral.integral_congr fun s hs => ?_
    --> s : ℝ;  hs : s ∈ Set.uIcc (lo i) (hi i)
    --> ⊢ D ^ nM * (1 / (a + b * s ^ 2)) - b ^ nM * ((mid i - s ^ 2) ^ nM / (a + b * s ^ 2)) = ∑ i_1 ∈ range nM, (mid i - s ^ 2) ^ i_1 * (b ^ i_1 * D ^ (nM - 1 - i_1))
    have p : a + b * s ^ 2 ≠ 0 := by linarith [(ge s hs).1]
    have g := geom_sum₂_mul ((mid i - s ^ 2) * b) D nM
    --> g : (∑ i_1 ∈ range nM, ((mid i - s ^ 2) * b) ^ i_1 * D ^ (nM - 1 - i_1)) * ((mid i - s ^ 2) * b - D) = ((mid i - s ^ 2) * b) ^ nM - D ^ nM
    rw [show (mid i - s ^ 2) * b - D = -(a + b * s ^ 2) by rw [← hD]; ring] at g
    --> g : … * -(a + b * s ^ 2) = ((mid i - s ^ 2) * b) ^ nM - D ^ nM
    simp only [mul_pow, mul_assoc] at g ⊢
    --> g : (∑ x ∈ range nM, (mid i - s ^ 2) ^ x * (b ^ x * D ^ (nM - 1 - x))) * -(a + b * s ^ 2) = (mid i - s ^ 2) ^ nM * b ^ nM - D ^ nM
    generalize ∑ e ∈ range nM, (_ : ℝ) = S at g ⊢
    --> S : ℝ;  g : S * -(a + b * s ^ 2) = (mid i - s ^ 2) ^ nM * b ^ nM - D ^ nM
    --> ⊢ D ^ nM * (1 / (a + b * s ^ 2)) - b ^ nM * ((mid i - s ^ 2) ^ nM / (a + b * s ^ 2)) = S
    field_simp; /-> ⊢ D ^ nM - b ^ nM * (mid i - s ^ 2) ^ nM = (a + b * s ^ 2) * S -/ linear_combination g
  generalize ∫ s in lo i..hi i, 1 / (a + b * s ^ 2) = A at geo
  --> A : ℝ;  geo : D ^ nM * A - … = …
  --> ⊢ c2 * D ^ nM * ((∑ e ∈ range (4 * m + 1), ca i e * (-x) ^ e) * A) ≤ arc i x b D
  have e1 := norm_sum_le_of_le (range nM) fun e he => norm_mul_le_of_le (a₁ := c2 * (∫ s in lo i..hi i, (mid i - s ^ 2) ^ e) - am i e) (mom e (mem_range.1 he))
    (Real.norm_of_nonneg (by positivity : 0 ≤ b ^ e * D ^ (nM - 1 - e))).le
  --> e1 : ‖∑ b_1 ∈ range nM, ((c2 * ∫ (s : ℝ) in lo i..hi i, (mid i - s ^ 2) ^ b_1) - am i b_1) * (b ^ b_1 * D ^ (nM - 1 - b_1))‖ ≤ ∑ b_1 ∈ range nM, Numerics.em i b_1 * (b ^ b_1 * D ^ (nM - 1 - b_1))
  simp only [sub_mul, sum_sub_distrib, mul_assoc c2, ← mul_sum, ← geo] at e1
  --> e1 : ‖c2 * (D ^ nM * A - b ^ nM * ∫ (s : ℝ) in lo i..hi i, (mid i - s ^ 2) ^ nM / (a + b * s ^ 2)) - ∑ x ∈ range nM, am i x * (b ^ x * D ^ (nM - 1 - x))‖ ≤ …
  have e2 := norm_mul_le_of_le ((norm_mul_le_of_le (Real.norm_of_nonneg c0.le).le ((Real.norm_eq_abs _).trans_le rem)).trans last) (Real.norm_of_nonneg (pow_nonneg b0 nM)).le
  --> e2 : ‖(c2 * ∫ (s : ℝ) in lo i..hi i, (mid i - s ^ 2) ^ nM / (a + b * s ^ 2)) * b ^ nM‖ ≤ Numerics.em i nM * b ^ nM
  have e3 : ‖∑ e ∈ range (4 * m + 1), ca i e * (-x) ^ e‖ ≤ ∑ e ∈ range (4 * m + 1), |ca i e| * x ^ e := norm_sum_le_of_le _ fun e _ => by simp [abs_of_nonneg x0]
  have := (Real.le_norm_self _).trans (norm_mul_le_of_le e3 (norm_add_le_of_le e1 e2))
  unfold arc; /-> ⊢ … ≤ (∑ e ∈ range (4 * m + 1), ca i e * (-x) ^ e) * ∑ e ∈ range nM, am i e * (b ^ e * D ^ (nM - 1 - e)) + (∑ e ∈ range (4 * m + 1), |ca i e| * x ^ e) * (∑ e ∈ range nM, Numerics.em i e * (b ^ e * D ^ (nM - 1 - e)) + Numerics.em i nM * b ^ nM) -/ linear_combination this

lemma id_slack (F : Facts) (x : ℝ) : slack x = sos x := by
  have d := (F.2.2.2.2.2.2.2.2.2.2.2.2.2.2.2.2.2.2.2.2.1).2
  --> d : 2 * nM + n + 8 * m + 1 ≤ 2 * dQ + 1
  have m1 := (F.1).1
  --> m1 : 0 < m
  let S := fun (c : ℕ → ℝ) (b D : ℂ) => ∑ e ∈ range nM, c e * (b ^ e * D ^ (nM - 1 - e))
  have s1 : ∀ c, IsP nM fun x => S c 1 (x + mid 0) := fun c => .sum fun _ _ => by deg
  have s2 : ∀ c, IsP nM fun x => S c x (1 + x * mid 1) := fun c => .sum fun _ _ => by deg
  let A := fun (i : ℕ) (x b D : ℂ) => pol (4 * m) (ca i) (-x) * S (am i) b D + pol (4 * m) (fun e => |ca i e|) x * (S (Numerics.em i) b D + Numerics.em i nM * b ^ nM)
  have a1 : IsP (4 * m + nM) fun x => A 0 x 1 (x + mid 0) := by have := s1 (am 0); have := s1 (Numerics.em 0); simp only [A]; clear_value S; /-> this✝ : IsP nM fun x => S (am 0) 1 (x + ↑(mid 0));  this : IsP nM fun x => S (Numerics.em 0) 1 (x + ↑(mid 0))  ⊢ IsP (4 * m + nM) fun x => pol (4 * m) (ca 0) (-x) * S (am 0) 1 (x + ↑(mid 0)) + pol (4 * m) (fun e => |ca 0 e|) x * (S (Numerics.em 0) 1 (x + ↑(mid 0)) + ↑(Numerics.em 0 nM) * 1 ^ nM) -/ deg
  have a2 : IsP (4 * m + nM) fun x => A 1 x x (1 + x * mid 1) := by have := s2 (am 1); have := s2 (Numerics.em 1); simp only [A]; clear_value S; /-> this✝ : IsP nM fun x => S (am 1) x (1 + x * ↑(mid 1));  this : IsP nM fun x => S (Numerics.em 1) x (1 + x * ↑(mid 1))  ⊢ IsP (4 * m + nM) fun x => pol (4 * m) (ca 1) (-x) * S (am 1) x (1 + x * ↑(mid 1)) + pol (4 * m) (fun e => |ca 1 e|) x * (S (Numerics.em 1) x (1 + x * ↑(mid 1)) + ↑(Numerics.em 1 nM) * x ^ nM) -/ deg
  have r1 : IsP (2 * m) fun x => ∑ g ∈ range nG, mf g * (-x) ^ ge g 3 := .sum fun g hg => by have := (F.2.2.2.2.2.2.2.1) g hg; /-> g : ℕ;  hg : g < nG;  this : ge g 0 + ge g 1 + ge g 2 + ge g 3 ≤ 2 * m  ⊢ IsP (2 * m) fun x => ↑(mf g) * (-x) ^ ge g 3 -/ deg
  have r3 : IsP (n + 8 * m) fun x => ∑ j ∈ range (2 * m), ∑ v ∈ range (n + 2), (if v - 1 + j = 0 then 0 else 1) * (pol (4 * m) (cp v j) (-x) * pol (n + 4 * m) (rp v j) (-x)) :=
    .sum fun _ _ => .sum fun _ _ => by deg
  have hA : ∀ i x b D, (arc i x b D : ℂ) = A i x b D := by simp [arc, A, S, pol]
  clear_value A
  let f := fun x : ℂ => c2 * ((x + mid 0) ^ nM * (1 + x * mid 1) ^ nM) * (((mu + 1) ^ 2 - -x) ^ (2 * m) * ((kap + 1) ^ 2 - -x) ^ (n + 2 * m) *
      ((1 + x) ^ (2 * m) * (c1 * c0 * lam * x + e1) + 2 * ∑ g ∈ range nG, mf g * (-x) ^ ge g 3 - pol (4 * m) ct (-x)) -
      ∑ j ∈ range (2 * m), ∑ v ∈ range (n + 2), (if v - 1 + j = 0 then 0 else 1) * (pol (4 * m) (cp v j) (-x) * pol (n + 4 * m) (rp v j) (-x))) -
    ((mu + 1) ^ 2 - -x) ^ (2 * m) * ((kap + 1) ^ 2 - -x) ^ (n + 2 * m) * ((1 + x * mid 1) ^ nM * A 0 x 1 (x + mid 0) + (x + mid 0) ^ nM * A 1 x x (1 + x * mid 1))
  let g := fun x : ℂ => pol dQ (qc 0) x ^ 2 + x * pol dQ (qc 1) x ^ 2 + pol (2 * dQ + 1) (fun e => |rest e|) x
  have hf : ∀ x : ℝ, (slack x : ℂ) = f x := fun x => by
    --> ⊢ ↑(slack x) = f ↑x
    have h := Eq.refl (slack x : ℂ)
    --> h : ↑(slack x) = ↑(slack x)
    conv_rhs at h => simp only [slack, denR, room, poles, Ct, Cp, RP]
    casts h; simp only [hA] at h; casts h; exact h
  have hg : ∀ x : ℝ, (sos x : ℂ) = g x := fun x => by simp [sos, g, pol]
  have : ∀ x, f x = g x := samp (2 * dQ + 1) (by simp only [f, g]; degs) fun i h => by
    --> i : ℕ;  h : i < 2 * dQ + 1 + 1  ⊢ f ↑i = g ↑i
    rw [← Complex.ofReal_natCast, ← hf, ← hg, (F.2.2.2.2.2.2.2.2.2.2.2.2.2.2.2.2.2.2.2.2.2.2.2.1) i h]
  exact Complex.ofReal_injective (by rw [hf, hg, this])

lemma one_body (F : Facts) (p : Space) : (tsum1 p).re - 2 * ∑ g ∈ range nG, mf g * (-‖p‖ ^ 2) ^ ge g 3 ≤ (1 + ‖p‖ ^ 2) ^ (2 * m) * (c1 * c0 * lam * ‖p‖ ^ 2 + e1) := by
  obtain ⟨m1, m0, mk, -⟩ := (F.1)
  --> m1 : 0 < m;  m0 : 0 < mu;  mk : mu < kap
  have k0 := kap_pos F
  --> k0 : 0 < kap
  have d0 : 0 < denR (-‖p‖ ^ 2) := by simp only [denR, sub_neg_eq_add]; /-> ⊢ 0 < ((mu + 1) ^ 2 + ‖p‖ ^ 2) ^ (2 * m) * ((kap + 1) ^ 2 + ‖p‖ ^ 2) ^ (n + 2 * m) -/ positivity
  have e : tsum1 p = (poles (‖p‖ ^ 2) / denR (-‖p‖ ^ 2) + ∑ j ∈ range (2 * m), ∑ v ∈ range (n + 2), (if v - 1 + j = 0 then Cp v j (-‖p‖ ^ 2) * At (ka v + 1) (‖p‖ ^ 2) else 0) +
      Ct (-‖p‖ ^ 2) : ℝ) := by
    rw [Complex.ofReal_add, tsum1]; congr 1
    --> ⊢ ∑ j ∈ range (2 * m), ∑ v ∈ range (n + 2), pol (4 * m) (cp v j) (-↑‖p‖ ^ 2) * Jc (ka v + 1) (v - 1 + j) p = ↑…
    · simp only [poles, sum_div, ← sum_add_distrib, Complex.ofReal_sum]
      --> ⊢ … = ∑ x ∈ range (2 * m), ∑ i ∈ range (n + 2), ↑((if i - 1 + x = 0 then 0 else 1) * (Cp i x (-‖p‖ ^ 2) * RP i x (-‖p‖ ^ 2)) / denR (-‖p‖ ^ 2) + if i - 1 + x = 0 then Cp i x (-‖p‖ ^ 2) * At (ka i + 1) (‖p‖ ^ 2) else 0)
      refine sum_congr rfl fun j hj => sum_congr rfl fun v hv => ?_
      --> j : ℕ;  hj : j ∈ range (2 * m);  v : ℕ;  hv : v ∈ range (n + 2)
      --> ⊢ … = ↑((if v - 1 + j = 0 then 0 else 1) * (Cp v j (-‖p‖ ^ 2) * RP v j (-‖p‖ ^ 2)) / denR (-‖p‖ ^ 2) + if v - 1 + j = 0 then Cp v j (-‖p‖ ^ 2) * At (ka v + 1) (‖p‖ ^ 2) else 0)
      have a : (Cp v j (-‖p‖ ^ 2) : ℂ) = pol (4 * m) (cp v j) (-‖p‖ ^ 2) := by simp [Cp, pol]
      have b : (RP v j (-‖p‖ ^ 2) : ℂ) = pol (n + 4 * m) (rp v j) (-‖p‖ ^ 2) := by simp [RP, pol]
      unfold Jc; split_ifs with h
      --> h : v - 1 + j = 0
      --> ⊢ pol (4 * m) (cp v j) (-↑‖p‖ ^ 2) * ↑(At (ka v + 1) (‖p‖ ^ 2)) = ↑(0 * … / denR (-‖p‖ ^ 2) + …)
      · simp [a]
      --> h : ¬v - 1 + j = 0
      --> ⊢ pol (4 * m) (cp v j) (-↑‖p‖ ^ 2) * Phi (ka v + 1) (v - 1 + j - 1) p = ↑(1 * … / denR (-‖p‖ ^ 2) + 0)
      · have := Complex.ofReal_ne_zero.2 d0.ne'
        --> this : ↑(denR (-‖p‖ ^ 2)) ≠ 0
        push_cast; rw [a, b, id_RP F (mem_range.1 hv) (mem_range.1 hj) h]; field_simp; /-> ⊢ … = pol (4 * m) (cp v j) (-↑‖p‖ ^ 2) * Phi (ka v + 1) (v - 1 + j - 1) p + 0 -/ ring
    --> ⊢ pol (4 * m) ct (-↑‖p‖ ^ 2) = ↑(Ct (-‖p‖ ^ 2))
    · simp [Ct, pol]
  rw [e, Complex.ofReal_re, sum_eq_single_of_mem 0 (mem_range.2 (by omega : 0 < 2 * m)) fun j _ h => by simp [h], sum_range_succ' _ (n + 1), sum_range_succ' _ n]
  --> ⊢ poles (‖p‖ ^ 2) / denR (-‖p‖ ^ 2) + (((∑ k ∈ range n, if k + 1 + 1 - 1 + 0 = 0 then Cp (k + 1 + 1) 0 (-‖p‖ ^ 2) * At (ka (k + 1 + 1) + 1) (‖p‖ ^ 2) else 0) + if 0 + 1 - 1 + 0 = 0 then Cp (0 + 1) 0 (-‖p‖ ^ 2) * At (ka (0 + 1) + 1) (‖p‖ ^ 2) else 0) + if 0 - 1 + 0 = 0 then Cp 0 0 (-‖p‖ ^ 2) * At (ka 0 + 1) (‖p‖ ^ 2) else 0) + Ct (-‖p‖ ^ 2) - … ≤ …
  have x0 := sq_nonneg ‖p‖
  --> x0 : 0 ≤ ‖p‖ ^ 2
  generalize ‖p‖ ^ 2 = x at x0 d0
  --> x : ℝ;  x0 : 0 ≤ x;  d0 : 0 < denR (-x)
  --> ⊢ poles x / denR (-x) + (((∑ k ∈ range n, if k + 1 + 1 - 1 + 0 = 0 then Cp (k + 1 + 1) 0 (-x) * At (ka (k + 1 + 1) + 1) x else 0) + if 0 + 1 - 1 + 0 = 0 then Cp (0 + 1) 0 (-x) * At (ka (0 + 1) + 1) x else 0) + if 0 - 1 + 0 = 0 then Cp 0 0 (-x) * At (ka 0 + 1) x else 0) + Ct (-x) - 2 * ∑ g ∈ range nG, mf g * (-x) ^ ge g 3 ≤ (1 + x) ^ (2 * m) * (c1 * c0 * lam * x + e1)
  have a1 : ∫ s in lo 0..hi 0, 1 / (x + 1 * s ^ 2) = At (mu + 1) x - At (kap + 1) x := by
    simp only [lo, hi, if_true, one_mul, add_comm x, At]
    --> ⊢ ∫ (s : ℝ) in mu + 1..kap + 1, 1 / (s ^ 2 + x) = (∫ (s : ℝ) in Set.Ioi (mu + 1), 1 / (s ^ 2 + x)) - ∫ (s : ℝ) in Set.Ioi (kap + 1), 1 / (s ^ 2 + x)
    exact (intervalIntegral.integral_Ioi_sub_Ioi (int_At (by positivity) x0) (by linarith)).symm
  have a2 : ∫ s in lo 1..hi 1, 1 / (1 + x * s ^ 2) = At (kap + 1) x := by
    have k1 : 0 < kap + 1 := by positivity
    simp only [lo, hi, one_ne_zero, if_false, At]
    --> ⊢ ∫ (s : ℝ) in 0..1 / (kap + 1), 1 / (1 + x * s ^ 2) = ∫ (s : ℝ) in Set.Ioi (kap + 1), 1 / (s ^ 2 + x)
    rw [intervalIntegral.integral_of_le (by positivity), integral_Ioc_eq_integral_Ioo, one_div (kap + 1), ← Set.inv_Ioi₀ k1, ← Set.image_inv_eq_inv,
      integral_image_eq_integral_abs_deriv_smul measurableSet_Ioi (fun s hs => (hasDerivAt_inv (k1.trans hs).ne').hasDerivWithinAt) inv_injective.injOn]
    --> ⊢ ∫ (x_1 : ℝ) in Set.Ioi (kap + 1), |(-(x_1 ^ 2)⁻¹)| • (1 / (1 + x * x_1⁻¹ ^ 2)) = …
    refine setIntegral_congr_fun measurableSet_Ioi fun s hs => ?_
    --> s : ℝ;  hs : s ∈ Set.Ioi (kap + 1)  ⊢ |(-(s ^ 2)⁻¹)| • (1 / (1 + x * s⁻¹ ^ 2)) = 1 / (s ^ 2 + x)
    have := k1.trans hs
    --> this : 0 < s
    rw [abs_neg, abs_of_pos (by positivity), smul_eq_mul]; /-> ⊢ (s ^ 2)⁻¹ * (1 / (1 + x * s⁻¹ ^ 2)) = 1 / (s ^ 2 + x) -/ field_simp
  have b1 := enclose F (i := 0) two_pos x0 x0 zero_le_one (by simp [lo]; positivity) (by simp [lo, hi, mk.le]) (by simp [lo]; /-> ⊢ 1 ≤ x + (mu + 1) ^ 2 -/ nlinarith)
  --> b1 : c2 * (x + 1 * mid 0) ^ nM * ((∑ e ∈ range (4 * m + 1), ca 0 e * (-x) ^ e) * ∫ (s : ℝ) in lo 0..hi 0, 1 / (x + 1 * s ^ 2)) ≤ arc 0 x 1 (x + 1 * mid 0)
  have b2 := enclose F (i := 1) one_lt_two x0 zero_le_one x0 (by simp [lo]) (by simp [lo, hi]; positivity) (by simp [lo])
  --> b2 : c2 * (1 + x * mid 1) ^ nM * ((∑ e ∈ range (4 * m + 1), ca 1 e * (-x) ^ e) * ∫ (s : ℝ) in lo 1..hi 1, 1 / (1 + x * s ^ 2)) ≤ arc 1 x x (1 + x * mid 1)
  rw [a1, one_mul, show ∑ e ∈ range (4 * m + 1), ca 0 e * (-x) ^ e = Cp 0 0 (-x) by simp [ca, Cp]] at b1
  --> b1 : c2 * (x + mid 0) ^ nM * (Cp 0 0 (-x) * (At (mu + 1) x - At (kap + 1) x)) ≤ arc 0 x 1 (x + mid 0)
  rw [a2, show ∑ e ∈ range (4 * m + 1), ca 1 e * (-x) ^ e = Cp 0 0 (-x) + Cp 1 0 (-x) by simp [ca, Cp, add_mul, sum_add_distrib]] at b2
  --> b2 : c2 * (1 + x * mid 1) ^ nM * ((Cp 0 0 (-x) + Cp 1 0 (-x)) * At (kap + 1) x) ≤ arc 1 x x (1 + x * mid 1)
  have s0 : 0 ≤ slack x := by rw [id_slack F]; unfold sos; /-> ⊢ 0 ≤ (∑ e ∈ range (dQ + 1), qc 0 e * x ^ e) ^ 2 + x * (∑ e ∈ range (dQ + 1), qc 1 e * x ^ e) ^ 2 + ∑ e ∈ range (2 * dQ + 1 + 1), |rest e| * x ^ e -/ positivity
  have c0 := (F.2.2.2.2.2.2.2.2.2.2.2.2.2.2.2.2.2.2.2.2.1).1
  --> c0 : 0 < c2
  have p0 := ((F.2.2.2.2.2.2.2.2.2.2.2.2.2.2.2.2.2.2.2.2.2.1) 0 two_pos).1
  --> p0 : 0 < mid 0
  have p1 := ((F.2.2.2.2.2.2.2.2.2.2.2.2.2.2.2.2.2.2.2.2.2.1) 1 one_lt_two).1
  --> p1 : 0 < mid 1
  unfold slack at s0
  --> s0 : 0 ≤ c2 * ((x + mid 0) ^ nM * (1 + x * mid 1) ^ nM) * (denR (-x) * room x - poles x) - denR (-x) * ((1 + x * mid 1) ^ nM * arc 0 x 1 (x + mid 0) + (x + mid 0) ^ nM * arc 1 x x (1 + x * mid 1))
  grw [← b1, ← b2] at s0
  --> s0 : 0 ≤ … - denR (-x) * ((1 + x * mid 1) ^ nM * (c2 * (x + mid 0) ^ nM * (Cp 0 0 (-x) * (At (mu + 1) x - At (kap + 1) x))) + (x + mid 0) ^ nM * (c2 * (1 + x * mid 1) ^ nM * ((Cp 0 0 (-x) + Cp 1 0 (-x)) * At (kap + 1) x)))
  rw [← sub_nonneg]
  --> ⊢ 0 ≤ (1 + x) ^ (2 * m) * (c1 * Numerics.c0 * lam * x + e1) - (… - …)
  refine (div_nonneg s0 (by positivity : 0 ≤ c2 * (x + mid 0) ^ nM * (1 + x * mid 1) ^ nM * denR (-x))).trans_eq ?_
  --> ⊢ (c2 * ((x + mid 0) ^ nM * (1 + x * mid 1) ^ nM) * (denR (-x) * room x - poles x) - denR (-x) * ((1 + x * mid 1) ^ nM * (c2 * (x + mid 0) ^ nM * (Cp 0 0 (-x) * (At (mu + 1) x - At (kap + 1) x))) + (x + mid 0) ^ nM * (c2 * (1 + x * mid 1) ^ nM * ((Cp 0 0 (-x) + Cp 1 0 (-x)) * At (kap + 1) x)))) / (c2 * (x + mid 0) ^ nM * (1 + x * mid 1) ^ nM * denR (-x)) = …
  simp only [room, ka, Nat.add_sub_cancel, add_zero, Nat.add_one_ne_zero, if_false, sum_const_zero, zero_add, Nat.zero_sub, if_true, one_ne_zero]
  field_simp; ring
end CB
end

noncomputable section
namespace CB
open MeasureTheory Filter Topology Finset Numerics
open scoped RealInnerProductSpace ComplexConjugate Real
open Complex (I)

/-! ### The positive kernel of one-body operators -/
attribute [local irreducible] house
def dn (k : ℝ) (q : Space) : ℝ := ((1 + ‖q‖ ^ 2) * (1 + ‖q + axis k‖ ^ 2)) ^ m
def gv (k : ℝ) (q : Space) (g : ℕ) : ℂ := Mono g (I * tv q) (I * conj (tv q)) (I * q 2 + k * I / 2) (k * I) / dn k q
def Qf (S : ℕ → ℕ → ℂ) (k : ℝ) (q p : Space) : ℂ := ∑ f ∈ range nG, ∑ g ∈ range nG, conj (gv k q f) * S f g * gv k p g
def lin (c : ℕ → ℂ) (k : ℝ) (q : Space) : ℂ := ∑ g ∈ range nG, c g * gv k q g
lemma Qf_sum (s : Finset ℕ) (S : ℕ → ℕ → ℕ → ℂ) (k q p) : Qf (fun f g => ∑ i ∈ s, S i f g) k q p = ∑ i ∈ s, Qf (S i) k q p := by
  simp only [Qf, mul_sum, sum_mul]; /-> ⊢ ∑ x ∈ range nG, ∑ x_1 ∈ range nG, ∑ i ∈ s, (starRingEnd ℂ) (gv k q x) * S i x x_1 * gv k p x_1 = ∑ i ∈ s, ∑ f ∈ range nG, ∑ g ∈ range nG, (starRingEnd ℂ) (gv k q f) * S i f g * gv k p g -/ exact sum_swap2 _
lemma Qf_lin (a b : ℕ → ℂ) (c : ℂ) (k q p) : c * (conj (lin a k q) * lin b k p) = Qf (fun f g => c * conj (a f) * b g) k q p := by
  simp only [Qf, lin, map_sum, sum_mul]; simp only [mul_sum, map_mul]
  --> ⊢ ∑ x ∈ range nG, ∑ i ∈ range nG, c * ((starRingEnd ℂ) (a x) * (starRingEnd ℂ) (gv k q x) * (b i * gv k p i)) = ∑ x ∈ range nG, ∑ x_1 ∈ range nG, (starRingEnd ℂ) (gv k q x) * (c * (starRingEnd ℂ) (a x) * b x_1) * gv k p x_1
  exact sum_congr rfl fun _ _ => sum_congr rfl fun _ _ => by ring
lemma formal_sq (q : Space) : I * tv q * (I * conj (tv q)) + (I * q 2) ^ 2 = -‖q‖ ^ 2 := by
  rw [mul_mul_mul_comm, Complex.mul_conj', ← Complex.ofReal_pow ‖q‖, norm_tv]; simp [mul_pow]; /-> ⊢ -↑‖tv q‖ ^ 2 + -↑(q.ofLp 2) ^ 2 = -↑(q.ofLp 2) ^ 2 + -↑‖tv q‖ ^ 2 -/ ring
lemma norm_shift (q : Space) (k) : ‖q + axis k‖ ^ 2 = ‖q‖ ^ 2 + 2 * k * q 2 + k ^ 2 := by
  rw [norm_add_sq_real, real_inner_comm]; simp; /-> ⊢ 2 * (k * q.ofLp 2) = 2 * k * q.ofLp 2 -/ ring

lemma lin_rho (F : Facts) (k : ℝ) (q) : lin (fun g => pol (2 * m) (Tc 0 0 g) (k * I)) k q = 1 := by
  simp only [lin, gv, ← mul_div_assoc, ← sum_div, ← id_rho F, add_sub_cancel_right, formal_sq]
  --> ⊢ ((1 - -↑‖q‖ ^ 2) * (1 - (I * tv q * (I * (starRingEnd ℂ) (tv q)) + (I * ↑(q.ofLp 2) + ↑k * I / 2 + ↑k * I / 2) ^ 2))) ^ m / ↑(dn k q) = 1
  have e := formal_sq (q + axis k)
  --> e : I * tv (q + axis k) * (I * (starRingEnd ℂ) (tv (q + axis k))) + (I * ↑((q + axis k).ofLp 2)) ^ 2 = -↑‖q + axis k‖ ^ 2
  rw [show tv (q + axis k) = tv q by simp [axis], show I * (q + axis k) 2 = I * q 2 + k * I / 2 + k * I / 2 by simp [axis]; ring] at e
  --> e : I * tv q * (I * (starRingEnd ℂ) (tv q)) + (I * ↑(q.ofLp 2) + ↑k * I / 2 + ↑k * I / 2) ^ 2 = -↑‖q + axis k‖ ^ 2
  rw [e, div_eq_one_iff_eq (Complex.ofReal_ne_zero.2 (by unfold dn; positivity))]; /-> ⊢ ((1 - -↑‖q‖ ^ 2) * (1 - -↑‖q + axis k‖ ^ 2)) ^ m = ↑(dn k q) -/ simp [dn]
lemma lin_lg (F : Facts) {a b} (ha : a < nL) (hb : b < nL) (k : ℝ) (q) :
    lin (fun g => pol (2 * m) (Tc a b g) (k * I)) k q = conj (lg (q + axis k) a) * lg q b := by
  simp only [lin, gv, ← mul_div_assoc, ← sum_div, ← id_products F ha hb, add_sub_cancel_right, formal_sq]
  --> ⊢ Leg a (-(I * (starRingEnd ℂ) (tv q))) (-(I * tv q)) (-(I * ↑(q.ofLp 2) + ↑k * I / 2 + ↑k * I / 2)) 1 (I * tv q * (I * (starRingEnd ℂ) (tv q)) + (I * ↑(q.ofLp 2) + ↑k * I / 2 + ↑k * I / 2) ^ 2) * Leg b (I * tv q) (I * (starRingEnd ℂ) (tv q)) (I * ↑(q.ofLp 2)) 1 (-↑‖q‖ ^ 2) / ↑(dn k q) = …
  have e := formal_sq (q + axis k)
  --> e : I * tv (q + axis k) * (I * (starRingEnd ℂ) (tv (q + axis k))) + (I * ↑((q + axis k).ofLp 2)) ^ 2 = -↑‖q + axis k‖ ^ 2
  unfold lg
  --> ⊢ … = (starRingEnd ℂ) (Leg a (I * tv (q + axis k)) (I * (starRingEnd ℂ) (tv (q + axis k))) (I * ↑((q + axis k).ofLp 2)) 1 (-↑‖q + axis k‖ ^ 2) / (1 + ↑‖q + axis k‖ ^ 2) ^ m) * (Leg b (I * tv q) (I * (starRingEnd ℂ) (tv q)) (I * ↑(q.ofLp 2)) 1 (-↑‖q‖ ^ 2) / (1 + ↑‖q‖ ^ 2) ^ m)
  rw [show tv (q + axis k) = tv q by simp [axis], show I * (q + axis k) 2 = I * q 2 + k * I / 2 + k * I / 2 by simp [axis]; ring] at e ⊢
  --> e : I * tv q * (I * (starRingEnd ℂ) (tv q)) + (I * ↑(q.ofLp 2) + ↑k * I / 2 + ↑k * I / 2) ^ 2 = -↑‖q + axis k‖ ^ 2
  --> ⊢ … = (starRingEnd ℂ) (Leg a (I * tv q) (I * (starRingEnd ℂ) (tv q)) (I * ↑(q.ofLp 2) + ↑k * I / 2 + ↑k * I / 2) 1 (-↑‖q + axis k‖ ^ 2) / (1 + ↑‖q + axis k‖ ^ 2) ^ m) * …
  have c : ∀ x y z o X, conj (Leg a x y z o X) = Leg a (conj x) (conj y) (conj z) (conj o) (conj X) := by simp [Leg, pol]
  rw [e, map_div₀, div_mul_div_comm, c]; congr 1
  --> ⊢ Leg a (-(I * (starRingEnd ℂ) (tv q))) (-(I * tv q)) … 1 (-↑‖q + axis k‖ ^ 2) * … = Leg a ((starRingEnd ℂ) (I * tv q)) ((starRingEnd ℂ) (I * (starRingEnd ℂ) (tv q))) ((starRingEnd ℂ) …) ((starRingEnd ℂ) 1) ((starRingEnd ℂ) (-↑‖q + axis k‖ ^ 2)) * …
  · congr 2 <;> simp [map_ofNat]; /-> ⊢ -(↑k * I / 2) + (-(↑k * I / 2) + -(I * ↑(q.ofLp 2))) = -(I * ↑(q.ofLp 2)) + -(↑k * I) / 2 + -(↑k * I) / 2 -/ ring
  --> ⊢ ↑(dn k q) = (starRingEnd ℂ) ((1 + ↑‖q + axis k‖ ^ 2) ^ m) * (1 + ↑‖q‖ ^ 2) ^ m
  · simp [dn, mul_pow, mul_comm]

lemma Qf_Wr (F : Facts) (k : ℝ) (q p) : Qf (Wr (k * I)) k q p = kern (Wk (k * I)) (p + axis k) q p (q + axis k) := by
  unfold Wr kern form
  --> ⊢ Qf (fun f g => ∑ a ∈ range nL, ∑ b ∈ range nL, (∑ c ∈ range nL, ∑ d ∈ range nL, Wk (↑k * I) a c b d * pol (2 * m) (Tc d c f) (-(↑k * I))) * pol (2 * m) (Tc a b g) (↑k * I)) k q p = ∑ a ∈ range nL, ∑ c ∈ range nL, ∑ b ∈ range nL, ∑ d ∈ range nL, Wk (↑k * I) a c b d * ((fun i => (starRingEnd ℂ) (lg (p + axis k) i)) a * (fun i => (starRingEnd ℂ) (lg q i)) c * lg p b * lg (q + axis k) d)
  simp only [sum_mul, Qf_sum]
  --> ⊢ ∑ x ∈ range nL, ∑ x_1 ∈ range nL, ∑ x_2 ∈ range nL, ∑ i ∈ range nL, Qf (fun f g => Wk (↑k * I) x x_2 x_1 i * pol (2 * m) (Tc i x_2 f) (-(↑k * I)) * pol (2 * m) (Tc x x_1 g) (↑k * I)) k q p = ∑ x ∈ range nL, ∑ x_1 ∈ range nL, ∑ x_2 ∈ range nL, ∑ x_3 ∈ range nL, Wk (↑k * I) x x_1 x_2 x_3 * ((starRingEnd ℂ) (lg (p + axis k) x) * (starRingEnd ℂ) (lg q x_1) * lg p x_2 * lg (q + axis k) x_3)
  refine sum_congr rfl fun a ha => ?_
  --> a : ℕ;  ha : a ∈ range nL
  --> ⊢ ∑ x ∈ range nL, ∑ x_1 ∈ range nL, ∑ i ∈ range nL, Qf (fun f g => Wk (↑k * I) a x_1 x i * pol (2 * m) (Tc i x_1 f) (-(↑k * I)) * pol (2 * m) (Tc a x g) (↑k * I)) k q p = ∑ x ∈ range nL, ∑ x_1 ∈ range nL, ∑ x_2 ∈ range nL, Wk (↑k * I) a x x_1 x_2 * ((starRingEnd ℂ) (lg (p + axis k) a) * (starRingEnd ℂ) (lg q x) * lg p x_1 * lg (q + axis k) x_2)
  rw [sum_comm]; refine sum_congr rfl fun c hc => sum_congr rfl fun b hb => sum_congr rfl fun d hd => ?_
  --> c : ℕ;  hc : c ∈ range nL;  b : ℕ;  hb : b ∈ range nL;  d : ℕ;  hd : d ∈ range nL
  --> ⊢ Qf (fun f g => Wk (↑k * I) a c b d * pol (2 * m) (Tc d c f) (-(↑k * I)) * pol (2 * m) (Tc a b g) (↑k * I)) k q p = Wk (↑k * I) a c b d * ((starRingEnd ℂ) (lg (p + axis k) a) * (starRingEnd ℂ) (lg q c) * lg p b * lg (q + axis k) d)
  rw [mem_range] at ha hb hc hd
  --> ha : a < nL;  hc : c < nL;  hb : b < nL;  hd : d < nL
  have := Qf_lin (fun g => pol (2 * m) (Tc d c g) (k * I)) (fun g => pol (2 * m) (Tc a b g) (k * I)) (Wk (k * I) a c b d) k q p
  --> this : Wk (↑k * I) a c b d * ((starRingEnd ℂ) (lin (fun g => pol (2 * m) (Tc d c g) (↑k * I)) k q) * lin (fun g => pol (2 * m) (Tc a b g) (↑k * I)) k p) = Qf (fun f g => Wk (↑k * I) a c b d * (starRingEnd ℂ) (pol (2 * m) (Tc d c f) (↑k * I)) * pol (2 * m) (Tc a b g) (↑k * I)) k q p
  simp only [lin_lg F ha hb, lin_lg F hd hc, conj_pol, map_mul, Complex.conj_conj, Complex.conj_ofReal, Complex.conj_I, mul_neg] at this
  --> this : Wk (↑k * I) a c b d * (lg (q + axis k) d * (starRingEnd ℂ) (lg q c) * ((starRingEnd ℂ) (lg (p + axis k) a) * lg p b)) = Qf (fun f g => Wk (↑k * I) a c b d * pol (2 * m) (Tc d c f) (-(↑k * I)) * pol (2 * m) (Tc a b g) (↑k * I)) k q p
  rw [← this]; /-> ⊢ Wk (↑k * I) a c b d * (lg (q + axis k) d * (starRingEnd ℂ) (lg q c) * ((starRingEnd ℂ) (lg (p + axis k) a) * lg p b)) = … -/ ring

def Z1 (k : ℝ) (q p : Space) : ℂ := Qf (fun f g => pol dZ (Zc f g) (k * I)) k q p / denK k
def rev (k : ℝ) (q : Space) : Space := -mirror (q + axis k)
lemma total (F : Facts) (k q p) : (Z1 k q p).re + (W0 k q p).re + ((Z1 k (rev k p) (rev k q)).re + (W0 k (rev k p) (rev k q)).re) = 2 * (c0 / (mu ^ 2 + k ^ 2)) := by
  have m0 : (mu ^ 2 + k ^ 2 : ℂ) ≠ 0 := by have := mu_pos F; norm_cast; /-> this : 0 < mu  ⊢ ¬mu ^ 2 + k ^ 2 = 0 -/ positivity
  have k0 : (kap ^ 2 + k ^ 2 : ℂ) ≠ 0 := by have := kap_pos F; norm_cast; /-> this : 0 < kap  ⊢ ¬kap ^ 2 + k ^ 2 = 0 -/ positivity
  have e : ∀ q p, Z1 k q p + W0 k q p = Qf (Sr (k * I)) k q p / denK k + (c0 / (mu ^ 2 + k ^ 2) : ℝ) := fun q p => by
    --> ⊢ Z1 k q p + W0 k q p = Qf (Sr (↑k * I)) k q p / ↑(denK k) + ↑(c0 / (mu ^ 2 + k ^ 2))
    have r := Qf_lin (fun g => pol (2 * m) (Tc 0 0 g) (k * I)) (fun g => pol (2 * m) (Tc 0 0 g) (k * I)) (c0 * (kap ^ 2 + k ^ 2) ^ (n + 1)) k q p
    --> r : ↑c0 * (↑kap ^ 2 + ↑k ^ 2) ^ (n + 1) * ((starRingEnd ℂ) (lin (fun g => pol (2 * m) (Tc 0 0 g) (↑k * I)) k q) * lin (fun g => pol (2 * m) (Tc 0 0 g) (↑k * I)) k p) = Qf (fun f g => ↑c0 * (↑kap ^ 2 + ↑k ^ 2) ^ (n + 1) * (starRingEnd ℂ) (pol (2 * m) (Tc 0 0 f) (↑k * I)) * pol (2 * m) (Tc 0 0 g) (↑k * I)) k q p
    simp only [lin_rho F, conj_pol, map_mul, Complex.conj_ofReal, Complex.conj_I, mul_neg, map_one, mul_one] at r
    --> r : ↑c0 * (↑kap ^ 2 + ↑k ^ 2) ^ (n + 1) = Qf (fun f g => ↑c0 * (↑kap ^ 2 + ↑k ^ 2) ^ (n + 1) * pol (2 * m) (Tc 0 0 f) (-(↑k * I)) * pol (2 * m) (Tc 0 0 g) (↑k * I)) k q p
    have : Qf (Sr (k * I)) k q p = Qf (fun f g => pol dZ (Zc f g) (k * I)) k q p + (mu ^ 2 + k ^ 2) * Qf (Wr (k * I)) k q p - c0 * (kap ^ 2 + k ^ 2) ^ (n + 1) := by
      rw [r]; simp only [Qf, mul_sum, ← sum_add_distrib, ← sum_sub_distrib, Sr, mul_pow, Complex.I_sq, mul_neg_one, sub_neg_eq_add]
      exact sum_congr rfl fun _ _ => sum_congr rfl fun _ _ => by ring
    rw [this, Qf_Wr F, Z1, W0, denK]; push_cast; field_simp; /-> ⊢ Qf (fun f g => pol dZ (Zc f g) (↑k * I)) k q p + (↑mu ^ 2 + ↑k ^ 2) * kern (Wk (↑k * I)) (p + axis k) q p (q + axis k) = Qf (fun f g => pol dZ (Zc f g) (↑k * I)) k q p + (↑mu ^ 2 + ↑k ^ 2) * kern (Wk (↑k * I)) (p + axis k) q p (q + axis k) - (↑kap ^ 2 + ↑k ^ 2) ^ (n + 1) * ↑c0 + (↑kap ^ 2 + ↑k ^ 2) ^ (n + 1) * ↑c0 -/ ring
  have g : ∀ q g, gv k (rev k q) g = conj (gv k q g) := fun q g => by
    --> g : ℕ  ⊢ gv k (rev k q) g = (starRingEnd ℂ) (gv k q g)
    have c : ∀ x y z o, conj (Mono g x y z o) = Mono g (conj x) (conj y) (conj z) (conj o) := by simp [Mono, map_ofNat]
    rw [gv, gv, map_div₀, Complex.conj_ofReal, c]; congr 1
    --> ⊢ Mono g (I * tv (rev k q)) (I * (starRingEnd ℂ) (tv (rev k q))) (I * ↑((rev k q).ofLp 2) + ↑k * I / 2) (↑k * I) = Mono g ((starRingEnd ℂ) (I * tv q)) ((starRingEnd ℂ) (I * (starRingEnd ℂ) (tv q))) ((starRingEnd ℂ) (I * ↑(q.ofLp 2) + ↑k * I / 2)) ((starRingEnd ℂ) (↑k * I))
    · simp only [Mono, map_mul, Complex.conj_I, mul_neg, neg_sq, Complex.conj_ofReal]
      rw [show I * rev k q 2 + k * I / 2 = conj (I * q 2 + k * I / 2) by simp [rev, mirror, axis, map_ofNat]; /-> ⊢ I * (-↑k + -↑(q.ofLp 2)) + ↑k * I / 2 = -(I * ↑(q.ofLp 2)) + -(↑k * I) / 2 -/ ring]
      simp [rev, mirror, axis]
    --> ⊢ ↑(dn k (rev k q)) = ↑(dn k q)
    congr 1; rw [dn, dn, norm_shift (rev k q), rev, norm_neg, keeps_mirror.norm, norm_shift]; congr 1; simp [mirror, axis]; /-> ⊢ (1 + (‖q‖ ^ 2 + 2 * k * q.ofLp 2 + k ^ 2)) * (1 + (‖q‖ ^ 2 + 2 * k * q.ofLp 2 + k ^ 2 + 2 * k * (-k + -q.ofLp 2) + k ^ 2)) = (1 + ‖q‖ ^ 2) * (1 + (‖q‖ ^ 2 + 2 * k * q.ofLp 2 + k ^ 2)) -/ ring
  have z : Qf (Sr (k * I)) k (rev k p) (rev k q) = -Qf (Sr (k * I)) k q p := by
    simp only [Qf, g, Complex.conj_conj, ← sum_neg_distrib]; rw [sum_comm]
    --> ⊢ ∑ y ∈ range nG, ∑ x ∈ range nG, gv k p x * Sr (↑k * I) x y * (starRingEnd ℂ) (gv k q y) = ∑ x ∈ range nG, ∑ x_1 ∈ range nG, -((starRingEnd ℂ) (gv k q x) * Sr (↑k * I) x x_1 * gv k p x_1)
    exact sum_congr rfl fun a ha => sum_congr rfl fun b hb => by
      --> a : ℕ;  ha : a ∈ range nG;  b : ℕ;  hb : b ∈ range nG
      --> ⊢ gv k p b * Sr (↑k * I) b a * (starRingEnd ℂ) (gv k q a) = -((starRingEnd ℂ) (gv k q a) * Sr (↑k * I) a b * gv k p b)
      linear_combination gv k p b * conj (gv k q a) * id_match F (mem_range.1 ha) (mem_range.1 hb) (k * I)
  rw [← Complex.add_re, ← Complex.add_re, e, e, z]; simp only [Complex.add_re, neg_div, Complex.neg_re, Complex.ofReal_re]; /-> ⊢ (Qf (Sr (↑k * I)) k q p / ↑(denK k)).re + c0 / (mu ^ 2 + k ^ 2) + (-(Qf (Sr (↑k * I)) k q p / ↑(denK k)).re + c0 / (mu ^ 2 + k ^ 2)) = 2 * (c0 / (mu ^ 2 + k ^ 2)) -/ ring

def BF : LinearMap.BilinForm ℝ (ℕ → ℕ → ℝ) := LinearMap.mk₂ ℝ
  (fun f g => ∑ i ∈ range nB, ∑ u ∈ range (sz i), ∑ v ∈ range (sz i), f i u * gram i u v * g i v)
  (by simp [add_mul, sum_add_distrib]) (by simp [mul_sum, mul_assoc]) (by simp [mul_add, sum_add_distrib]) (by simp [mul_sum, mul_left_comm])
lemma BF_apply (f g) : BF f g = ∑ i ∈ range nB, ∑ u ∈ range (sz i), ∑ v ∈ range (sz i), f i u * gram i u v * g i v := rfl
lemma BF_pos (F : Facts) (f) : 0 ≤ BF f f := sum_nonneg fun i hi => ((F.2.2.2.2.2.2.2.2.2.1) i (mem_range.1 hi)).1 (f i)
lemma BF_symm (F : Facts) (f g) : BF f g = BF g f := by
  rw [BF_apply, BF_apply]; refine sum_congr rfl fun i hi => ?_
  --> i : ℕ;  hi : i ∈ range nB
  --> ⊢ ∑ u ∈ range (sz i), ∑ v ∈ range (sz i), f i u * gram i u v * g i v = ∑ u ∈ range (sz i), ∑ v ∈ range (sz i), g i u * gram i u v * f i v
  rw [sum_comm]; refine sum_congr rfl fun u hu => sum_congr rfl fun v hv => ?_
  --> u : ℕ;  hu : u ∈ range (sz i);  v : ℕ;  hv : v ∈ range (sz i)
  --> ⊢ f i v * gram i v u * g i u = g i u * gram i u v * f i v
  rw [((F.2.2.2.2.2.2.2.2.2.1) i (mem_range.1 hi)).2 u (mem_range.1 hu) v (mem_range.1 hv)]; /-> ⊢ f i v * gram i v u * g i u = g i u * gram i v u * f i v -/ ring
lemma BF_psd (F : Facts) {N} (f : Fin N → ℕ → ℕ → ℝ) (o) (c : Fin N → ℂ) (χ : ℂ) :
    0 ≤ ∑ i, ∑ j, BF (f j) (f i) * ⟪c j, c i⟫ - 2 * ∑ i, BF o (f i) * ⟪χ, c i⟫ + BF o o * ‖χ‖ ^ 2 := by
  have h : ∀ (c : Fin N → ℝ) (χ : ℝ), 0 ≤ ∑ i, ∑ j, BF (f j) (f i) * (c j * c i) - 2 * ∑ i, BF o (f i) * (χ * c i) + BF o o * (χ * χ) := fun c χ => by
    --> c : Fin N → ℝ;  χ : ℝ
    --> ⊢ 0 ≤ ∑ i, ∑ j, (BF (f j)) (f i) * (c j * c i) - 2 * ∑ i, (BF o) (f i) * (χ * c i) + (BF o) o * (χ * χ)
    refine (BF_pos F (∑ i, c i • f i - χ • o)).trans_eq ?_
    --> ⊢ (BF (∑ i, c i • f i - χ • o)) (∑ i, c i • f i - χ • o) = …
    have a : BF (∑ i, c i • f i) (∑ i, c i • f i) = ∑ i, ∑ j, BF (f j) (f i) * (c j * c i) := by
      simp only [map_sum, LinearMap.sum_apply, map_smul, LinearMap.smul_apply, smul_eq_mul, mul_sum]
      --> ⊢ ∑ x, ∑ i, c x * (c i * (BF (f i)) (f x)) = ∑ i, ∑ j, (BF (f j)) (f i) * (c j * c i)
      exact sum_congr rfl fun _ _ => sum_congr rfl fun _ _ => by ring
    have b : BF (χ • o) (∑ i, c i • f i) = ∑ i, BF o (f i) * (χ * c i) := by
      simp only [map_sum, map_smul, LinearMap.smul_apply, smul_eq_mul]; /-> ⊢ ∑ x, c x * (χ * (BF o) (f x)) = ∑ i, (BF o) (f i) * (χ * c i) -/ exact sum_congr rfl fun _ _ => by ring
    simp only [map_sub, LinearMap.sub_apply]
    --> ⊢ (BF (∑ i, c i • f i)) (∑ i, c i • f i) - (BF (χ • o)) (∑ i, c i • f i) - ((BF (∑ i, c i • f i)) (χ • o) - (BF (χ • o)) (χ • o)) = …
    rw [a, BF_symm F (∑ i, c i • f i), b]; simp only [map_smul, LinearMap.smul_apply, smul_eq_mul]; /-> ⊢ … - ∑ i, (BF o) (f i) * (χ * c i) - (∑ i, (BF o) (f i) * (χ * c i) - χ * (χ * (BF o) o)) = ∑ i, ∑ j, (BF (f j)) (f i) * (c j * c i) - 2 * ∑ i, (BF o) (f i) * (χ * c i) + (BF o) o * (χ * χ) -/ ring
  have i : ∀ a b : ℂ, ⟪a, b⟫ = a.re * b.re + a.im * b.im := fun a b => by rw [inn]; /-> a b : ℂ  ⊢ ((starRingEnd ℂ) a * b).re = a.re * b.re + a.im * b.im -/ simp
  simp only [← real_inner_self_eq_norm_sq, i, mul_add, sum_add_distrib]
  --> ⊢ 0 ≤ ∑ x, ∑ x_1, (BF (f x_1)) (f x) * ((c x_1).re * (c x).re) + ∑ x, ∑ x_1, (BF (f x_1)) (f x) * ((c x_1).im * (c x).im) - (2 * ∑ x, (BF o) (f x) * (χ.re * (c x).re) + 2 * ∑ x, (BF o) (f x) * (χ.im * (c x).im)) + ((BF o) o * (χ.re * χ.re) + (BF o) o * (χ.im * χ.im))
  linarith [h (fun i => (c i).re) χ.re, h (fun i => (c i).im) χ.im]

def fre (k : ℝ) (q : Space) (i u : ℕ) : ℝ := (lin (fun g => Bf i u g (k * I)) k q).re
def fim (k : ℝ) (q : Space) (i u : ℕ) : ℝ := (lin (fun g => Bf i u g (k * I)) k q).im
lemma Z1_re (F : Facts) (k q p) : (Z1 k q p).re = (BF (fre k q) (fre k p) + BF (fim k q) (fim k p)) / denK k := by
  have : Qf (fun f g => pol dZ (Zc f g) (k * I)) k q p = ∑ i ∈ range nB, ∑ u ∈ range (sz i), ∑ v ∈ range (sz i),
      gram i u v * (conj (lin (fun g => Bf i u g (k * I)) k q) * lin (fun g => Bf i v g (k * I)) k p) := by
    simp only [Qf_lin, ← Qf_sum]
    --> ⊢ … = Qf (fun f g => ∑ i ∈ range nB, ∑ i_1 ∈ range (sz i), ∑ i_2 ∈ range (sz i), ↑(gram i i_1 i_2) * (starRingEnd ℂ) (Bf i i_1 f (↑k * I)) * Bf i i_2 g (↑k * I)) k q p
    refine sum_congr rfl fun f hf => sum_congr rfl fun g hg => ?_
    --> f : ℕ;  hf : f ∈ range nG;  g : ℕ;  hg : g ∈ range nG
    --> ⊢ (starRingEnd ℂ) (gv k q f) * … f g * gv k p g = (starRingEnd ℂ) (gv k q f) * … f g * gv k p g
    congr 2
    --> ⊢ (fun f g => pol dZ (Zc f g) (↑k * I)) f g = (fun f g => ∑ i ∈ range nB, ∑ i_1 ∈ range (sz i), ∑ i_2 ∈ range (sz i), ↑(gram i i_1 i_2) * (starRingEnd ℂ) (Bf i i_1 f (↑k * I)) * Bf i i_2 g (↑k * I)) f g
    simp only [id_grams F (mem_range.1 hf) (mem_range.1 hg), mul_sum, Bf, conj_pol, map_mul, Complex.conj_ofReal, Complex.conj_I, mul_neg]
    --> ⊢ ∑ x ∈ range nB, ∑ u ∈ range (sz x), ∑ i ∈ range (sz x), pol dB (tr x u) (-(↑k * I)) * pol dG (gm x u f) (-(↑k * I)) * (↑(gram x u i) * (pol dB (tr x i) (↑k * I) * pol dG (gm x i g) (↑k * I))) = ∑ x ∈ range nB, ∑ x_1 ∈ range (sz x), ∑ i ∈ range (sz x), ↑(gram x x_1 i) * (pol dB (tr x x_1) (-(↑k * I)) * pol dG (gm x x_1 f) (-(↑k * I))) * (pol dB (tr x i) (↑k * I) * pol dG (gm x i g) (↑k * I))
    exact sum_congr rfl fun _ _ => sum_congr rfl fun _ _ => sum_congr rfl fun _ _ => by ring
  simp only [Z1, Complex.div_ofReal_re, this, BF_apply, ← sum_add_distrib, Complex.re_sum]; congr 1
  --> ⊢ ∑ x ∈ range nB, ∑ x_1 ∈ range (sz x), ∑ i ∈ range (sz x), (↑(gram x x_1 i) * ((starRingEnd ℂ) (lin (fun g => Bf x x_1 g (↑k * I)) k q) * lin (fun g => Bf x i g (↑k * I)) k p)).re = ∑ x ∈ range nB, ∑ x_1 ∈ range (sz x), ∑ x_2 ∈ range (sz x), (fre k q x x_1 * gram x x_1 x_2 * fre k p x x_2 + fim k q x x_1 * gram x x_1 x_2 * fim k p x x_2)
  exact sum_congr rfl fun _ _ => sum_congr rfl fun _ _ => sum_congr rfl fun _ _ => by simp [fre, fim]; /-> x✝⁵ : ℕ;  x✝⁴ : x✝⁵ ∈ range nB;  x✝³ : ℕ;  x✝² : x✝³ ∈ range (sz x✝⁵);  x✝¹ : ℕ;  x✝ : x✝¹ ∈ range (sz x✝⁵)  ⊢ (long) -/ ring

def U1 (k : ℝ) (q : Space) : ℝ := BF off (fre k q) / denK k
lemma U1_zero (F : Facts) (q) : U1 0 q = (∑ g ∈ range nG, mf g * (-‖q‖ ^ 2) ^ ge g 3) / (1 + ‖q‖ ^ 2) ^ (2 * m) / denK 0 := by
  have b : ∀ i u g, Bf i u g ((0 : ℝ) * I) = Bv i u g 0 := fun i u g => by simp only [Bv, Bf, pol]; push_cast; /-> i u g : ℕ  ⊢ (∑ x ∈ range (dB + 1), ↑(tr i u x) * (0 * I) ^ x) * ∑ x ∈ range (dG + 1), ↑(gm i u g x) * (0 * I) ^ x = (∑ x ∈ range (dB + 1), ↑(tr i u x) * 0 ^ x) * ∑ x ∈ range (dG + 1), ↑(gm i u g x) * 0 ^ x -/ rw [zero_mul]
  have : BF off (fre 0 q) = ∑ g ∈ range nG, mf g * (gv 0 q g).re := by
    simp only [BF_apply, fre, lin, b, Complex.re_sum, Complex.re_ofReal_mul, mf, og, mul_sum, sum_mul]
    --> ⊢ ∑ x ∈ range nB, ∑ x_1 ∈ range (sz x), ∑ x_2 ∈ range (sz x), ∑ i ∈ range nG, off x x_1 * gram x x_1 x_2 * (Bv x x_2 i 0 * (gv 0 q i).re) = ∑ x ∈ range nG, ∑ x_1 ∈ range nB, ∑ x_2 ∈ range (sz x_1), ∑ i ∈ range (sz x_1), off x_1 i * gram x_1 i x_2 * Bv x_1 x_2 x 0 * (gv 0 q x).re
    rw [sum_comm (s := range nG)]; refine sum_congr rfl fun i _ => ?_
    --> i : ℕ;  x✝ : i ∈ range nB
    --> ⊢ ∑ x ∈ range (sz i), ∑ x_1 ∈ range (sz i), ∑ i_1 ∈ range nG, off i x * gram i x x_1 * (Bv i x_1 i_1 0 * (gv 0 q i_1).re) = ∑ x ∈ range nG, ∑ x_1 ∈ range (sz i), ∑ i_1 ∈ range (sz i), off i i_1 * gram i i_1 x_1 * Bv i x_1 x 0 * (gv 0 q x).re
    rw [sum_comm, sum_comm (s := range nG)]; refine sum_congr rfl fun v _ => ?_
    --> v : ℕ;  x✝ : v ∈ range (sz i)
    --> ⊢ ∑ x ∈ range (sz i), ∑ i_1 ∈ range nG, off i x * gram i x v * (Bv i v i_1 0 * (gv 0 q i_1).re) = ∑ x ∈ range nG, ∑ i_1 ∈ range (sz i), off i i_1 * gram i i_1 v * Bv i v x 0 * (gv 0 q x).re
    rw [sum_comm]; /-> ⊢ ∑ y ∈ range nG, ∑ x ∈ range (sz i), off i x * gram i x v * (Bv i v y 0 * (gv 0 q y).re) = … -/ simp only [mul_assoc]
  rw [U1, this]; congr 1; rw [sum_div]; refine sum_congr rfl fun g hg => ?_
  --> g : ℕ;  hg : g ∈ range nG
  --> ⊢ mf g * (gv 0 q g).re = mf g * (-‖q‖ ^ 2) ^ ge g 3 / (1 + ‖q‖ ^ 2) ^ (2 * m)
  rcases (F.2.2.2.2.2.2.2.2.2.2.2.2.2.2.2.2.2.2.2.2.2.2.1) g (mem_range.1 hg) with h | h
  --> h : mf g = 0
  · simp [h]
  --> h : ge g 0 + ge g 1 + ge g 2 = 0
  rw [mul_div_assoc, ← Complex.ofReal_re (_ / _)]; congr 2
  --> ⊢ gv 0 q g = ↑((-‖q‖ ^ 2) ^ ge g 3 / (1 + ‖q‖ ^ 2) ^ (2 * m))
  simp only [gv, Mono, Complex.ofReal_zero, zero_mul, zero_div, add_zero, formal_sq, dn, norm_shift, show ge g 0 = 0 by omega, show ge g 1 = 0 by omega, show ge g 2 = 0 by omega]
  --> ⊢ (I * tv q) ^ 0 * (I * (starRingEnd ℂ) (tv q)) ^ 0 * (I * ↑(q.ofLp 2)) ^ 0 * (-↑‖q‖ ^ 2 + 0 ^ 2 / 4) ^ ge g 3 / ↑(((1 + ‖q‖ ^ 2) * (1 + (‖q‖ ^ 2 + 2 * 0 * q.ofLp 2 + 0 ^ 2))) ^ m) = …
  simp [pow_mul, ← sq]

lemma U1_cont (F : Facts) {ε : ℝ} (h : 0 < ε) : ∀ᶠ k in 𝓝 0, ∀ q, |U1 k q - U1 0 q| ≤ ε := by
  let H := fun (k w : ℝ) (v : Space) (g : ℕ) => (I * tv v) ^ ge g 0 * (I * conj (tv v)) ^ ge g 1 * (I * v 2 + w * k * I / 2) ^ ge g 2 *
    (w - 1 - k * v 2 - w * k ^ 2 / 2 : ℂ) ^ ge g 3 * (w : ℂ) ^ (2 * m - (ge g 0 + ge g 1 + ge g 2 + ge g 3))
  let T := fun (k : ℝ) (y : ℝ × Space) => BF off (fun i u => (∑ g ∈ range nG, Bf i u g (k * I) * H k y.1 y.2 g).re) / ((1 + 2 * k * y.2 2 + k ^ 2 * y.1) ^ m * denK k)
  have c : ∀ y, ContinuousAt (fun z : ℝ × ℝ × Space => T z.1 z.2) (0, y) := fun y =>
    .div (Continuous.continuousAt (by simp only [BF_apply, H, Bf, pol]; fun_prop)) (by unfold denK; fun_prop) (by simp [(denK_pos F 0).ne'])
  have e : ∀ k q, U1 k q = T k ((1 + ‖q‖ ^ 2)⁻¹, (1 + ‖q‖ ^ 2)⁻¹ • q) := fun k q => by
    --> k : ℝ;  q : Space  ⊢ U1 k q = T k ((1 + ‖q‖ ^ 2)⁻¹, (1 + ‖q‖ ^ 2)⁻¹ • q)
    have w1 : (1 + ‖q‖ ^ 2)⁻¹ * (1 + ‖q‖ ^ 2) = 1 := by field_simp
    generalize (1 + ‖q‖ ^ 2)⁻¹ = w at w1
    --> w : ℝ;  w1 : w * (1 + ‖q‖ ^ 2) = 1  ⊢ U1 k q = T k (w, w • q)
    have w0 : (w : ℂ) ≠ 0 := Complex.ofReal_ne_zero.2 (left_ne_zero_of_mul_eq_one w1)
    have g : ∀ g ∈ range nG, gv k q g = H k w (w • q) g / ((1 + 2 * k * (w • q) 2 + k ^ 2 * w) ^ m : ℝ) := fun g hg => by
      --> g : ℕ;  hg : g ∈ range nG
      --> ⊢ gv k q g = H k w (w • q) g / ↑((1 + 2 * k * (w • q).ofLp 2 + k ^ 2 * w) ^ m)
      rw [gv, ← mul_div_mul_left _ _ (pow_ne_zero (2 * m) w0)]; congr 1
      --> ⊢ ↑w ^ (2 * m) * Mono g (I * tv q) (I * (starRingEnd ℂ) (tv q)) (I * ↑(q.ofLp 2) + ↑k * I / 2) (↑k * I) = H k w (w • q) g
      · have w1 := congrArg Complex.ofReal w1; push_cast at w1
        --> w1 : ↑w * (1 + ↑‖q‖ ^ 2) = 1
        have : (w - 1 - k * (w * q 2) - w * k ^ 2 / 2 : ℂ) = w * (I * tv q * (I * conj (tv q)) + (I * q 2 + k * I / 2) ^ 2 + (k * I) ^ 2 / 4) := by
          linear_combination w1 - w * formal_sq q - w * (k * q 2 + k ^ 2 / 2) * Complex.I_sq
        rw [← pow_mul_pow_sub _ ((F.2.2.2.2.2.2.2.1) g (mem_range.1 hg))]
        --> ⊢ ↑w ^ (ge g 0 + ge g 1 + ge g 2 + ge g 3) * ↑w ^ (2 * m - (ge g 0 + ge g 1 + ge g 2 + ge g 3)) * … = H k w (w • q) g
        simp only [H, Mono, PiLp.smul_apply, smul_eq_mul, Complex.ofReal_mul, this, show tv (w • q) = w * tv q by apply Complex.ext <;> simp [tv], map_mul, Complex.conj_ofReal,
          show I * (w * q 2) + w * k * I / 2 = w * (I * q 2 + k * I / 2) by ring, mul_pow (w : ℂ)]
        ring
      --> ⊢ ↑w ^ (2 * m) * ↑(dn k q) = ↑((1 + 2 * k * (w • q).ofLp 2 + k ^ 2 * w) ^ m)
      · norm_cast; rw [dn, pow_mul, ← mul_pow, norm_shift]; congr 1; simp only [PiLp.smul_apply, smul_eq_mul]
        --> ⊢ w ^ 2 * ((1 + ‖q‖ ^ 2) * (1 + (‖q‖ ^ 2 + 2 * k * q.ofLp 2 + k ^ 2))) = 1 + 2 * k * (w * q.ofLp 2) + k ^ 2 * w
        linear_combination (1 + w * (1 + ‖q‖ ^ 2 + 2 * k * q 2 + k ^ 2)) * w1
    simp only [U1, T, ← div_div]; congr 1
    --> ⊢ (BF off) (fre k q) = ((BF off) fun i u => (∑ x ∈ range nG, Bf i u x (↑k * I) * H k w (w • q) x).re) / (1 + 2 * k * (w • q).ofLp 2 + k ^ 2 * w) ^ m
    rw [div_eq_inv_mul, ← smul_eq_mul, ← map_smul]; congr 1; ext i u
    --> i u : ℕ
    --> ⊢ fre k q i u = ((… ^ m)⁻¹ • fun i u => (∑ x ∈ range nG, Bf i u x (↑k * I) * H k w (w • q) x).re) i u
    rw [fre, lin, sum_congr rfl fun a ha => by rw [g a ha, ← mul_div_assoc], ← sum_div, Complex.div_ofReal_re, div_eq_inv_mul]; /-> ⊢ … * (∑ i_1 ∈ range nG, Bf i u i_1 (↑k * I) * H k w (w • q) i_1).re = (((1 + 2 * k * (w • q).ofLp 2 + k ^ 2 * w) ^ m)⁻¹ • …) i u -/ rfl
  clear_value T
  have := (isCompact_closedBall (0 : ℝ × Space) 1).eventually_forall_of_forall_eventually (x₀ := 0) (P := fun k y => |T k y - T 0 y| < ε) fun y _ =>
    ((c y).sub ((c y).comp_of_eq (f := fun z : ℝ × ℝ × Space => (0, z.2)) (x := (0, y)) (by fun_prop) rfl)).abs.eventually_lt_const (by simpa)
  --> this : ∀ᶠ (x : ℝ) in 𝓝 0, ∀ y ∈ Metric.closedBall 0 1, |T x y - T 0 y| < ε
  filter_upwards [this] with k hk q
  --> k : ℝ;  hk : ∀ y ∈ Metric.closedBall 0 1, |T k y - T 0 y| < ε;  q : Space
  rw [e, e]; refine (hk _ ?_).le
  --> ⊢ ((1 + ‖q‖ ^ 2)⁻¹, (1 + ‖q‖ ^ 2)⁻¹ • q) ∈ Metric.closedBall 0 1
  rw [mem_closedBall_zero_iff, Prod.norm_mk, norm_smul, Real.norm_of_nonneg (by positivity)]
  --> ⊢ max (1 + ‖q‖ ^ 2)⁻¹ ((1 + ‖q‖ ^ 2)⁻¹ * ‖q‖) ≤ 1
  exact max_le (inv_le_one_of_one_le₀ (by simp)) (inv_mul_le_one_of_le₀ (by nlinarith [sq_nonneg (‖q‖ - 1)]) (by positivity))

lemma frame_GK (F : Facts) (R : Space → Space ≃ₗᵢ[ℝ] Space) (mR : Measurable fun w : Space × Space => R w.1 w.2) (hR : ∀ k, R k k = axis ‖k‖) :
    GK (fun k q p => (Z1 ‖k‖ (R k q) (R k p)).re) (fun k p => 2 * π ^ 2 * denK 0 / c1 * U1 ‖k‖ (R k p))
      ((2 * π ^ 2 * denK 0 / c1) ^ 2 * BF off off / denK 0) (2 * π ^ 2 * c0 * lam) (2 * π ^ 2 * e1 / c1) := by
  have c1p := (F.1).2.2.2.2.2.1
  --> c1p : 0 < c1
  have d0 := denK_pos F 0
  --> d0 : 0 < denK 0
  have mg : ∀ g, Measurable fun w : Space × Space => gv ‖w.1‖ (R w.1 w.2) g := fun g =>
    by
      --> g : ℕ  ⊢ Measurable fun w => gv ‖w.1‖ ((R w.1) w.2) g
      have a : Measurable fun w : Space × Space => gv ‖w.1‖ w.2 g := by simp only [gv, Mono, dn, norm_shift]; /-> ⊢ Measurable fun w => (I * tv w.2) ^ ge g 0 * (I * (starRingEnd ℂ) (tv w.2)) ^ ge g 1 * (I * ↑(w.2.ofLp 2) + ↑‖w.1‖ * I / 2) ^ ge g 2 * (I * tv w.2 * (I * (starRingEnd ℂ) (tv w.2)) + (I * ↑(w.2.ofLp 2) + ↑‖w.1‖ * I / 2) ^ 2 + (↑‖w.1‖ * I) ^ 2 / 4) ^ ge g 3 / ↑(((1 + ‖w.2‖ ^ 2) * (1 + (‖w.2‖ ^ 2 + 2 * ‖w.1‖ * w.2.ofLp 2 + ‖w.1‖ ^ 2))) ^ m) -/ fun_prop
      have := a.comp (measurable_fst.prodMk mR)
      --> this : Measurable ((fun w => gv ‖w.1‖ w.2 g) ∘ fun a => (a.1, (R a.1) a.2))
      simpa only [Function.comp_def] using this
  refine ⟨?_, ?_, fun k p q => ?_, fun k N p c χ => ?_, fun p => ?_, fun ε h => ?_⟩
  --> ⊢ Measurable fun w => (Z1 ‖w.1‖ ((R w.1) w.2.1) ((R w.1) w.2.2)).re
  · refine Complex.measurable_re.comp (.div (Finset.measurable_sum _ fun f _ => Finset.measurable_sum _ fun g _ => .mul (.mul ?_ ?_) ?_) (by unfold denK; /-> ⊢ Measurable fun w => ↑((mu ^ 2 + ‖w.1‖ ^ 2) * (kap ^ 2 + ‖w.1‖ ^ 2) ^ (n + 1)) -/ fun_prop))
    --> f : ℕ;  x✝¹ : f ∈ range nG;  g : ℕ;  x✝ : g ∈ range nG
    --> ⊢ Measurable fun w => (starRingEnd ℂ) (gv ‖w.1‖ ((R w.1) w.2.1) f)
    · have := Complex.continuous_conj.measurable.comp ((mg f).comp (f := fun v : Space × Space × Space => (v.1, v.2.1)) (by fun_prop))
      --> this : Measurable (⇑(starRingEnd ℂ) ∘ (fun w => gv ‖w.1‖ ((R w.1) w.2) f) ∘ fun v => (v.1, v.2.1))
      simpa only [Function.comp_def] using this
    --> f : ℕ;  x✝¹ : f ∈ range nG;  g : ℕ;  x✝ : g ∈ range nG
    --> ⊢ Measurable fun w => (fun f g => pol dZ (Zc f g) (↑‖w.1‖ * I)) f g
    · unfold pol; /-> ⊢ Measurable fun w => (fun f g => ∑ e ∈ range (dZ + 1), ↑(Zc f g e) * (↑‖w.1‖ * I) ^ e) f g -/ fun_prop
    --> f : ℕ;  x✝¹ : f ∈ range nG;  g : ℕ;  x✝ : g ∈ range nG
    --> ⊢ Measurable fun w => gv ‖w.1‖ ((R w.1) w.2.2) g
    · have := (mg g).comp (f := fun v : Space × Space × Space => (v.1, v.2.2)) (by fun_prop)
      --> this : Measurable ((fun w => gv ‖w.1‖ ((R w.1) w.2) g) ∘ fun v => (v.1, v.2.2))
      simpa only [Function.comp_def] using this
  --> ⊢ Measurable fun w => 2 * π ^ 2 * denK 0 / c1 * U1 ‖w.1‖ ((R w.1) w.2)
  · simp only [U1, BF_apply]
    --> ⊢ Measurable fun w => 2 * π ^ 2 * denK 0 / c1 * ((∑ i ∈ range nB, ∑ u ∈ range (sz i), ∑ v ∈ range (sz i), off i u * gram i u v * fre ‖w.1‖ ((R w.1) w.2) i v) / denK ‖w.1‖)
    exact .const_mul (.div (Finset.measurable_sum _ fun _ _ => Finset.measurable_sum _ fun _ _ => Finset.measurable_sum _ fun _ _ =>
      .const_mul (Complex.measurable_re.comp (Finset.measurable_sum _ fun g _ => .mul (by unfold Bf pol; fun_prop) (mg g))) _) (by unfold denK; fun_prop)) _
  --> k p q : Space  ⊢ (Z1 ‖k‖ ((R k) p) ((R k) q)).re = (Z1 ‖k‖ ((R k) q) ((R k) p)).re
  · rw [Z1_re F, Z1_re F, BF_symm F (fre _ _), BF_symm F (fim _ _)]
  --> k : Space;  N : ℕ;  p : Fin N → Space;  c : Fin N → ℂ;  χ : ℂ
  --> ⊢ 0 ≤ ∑ i, ∑ j, (Z1 ‖k‖ ((R k) (p j)) ((R k) (p i))).re * ⟪c j, c i⟫ - 2 * ∑ i, 2 * π ^ 2 * denK 0 / c1 * U1 ‖k‖ ((R k) (p i)) * ⟪χ, c i⟫ + … / denK 0 * ‖χ‖ ^ 2
  · have o := BF_pos F off
    --> o : 0 ≤ (BF off) off
    generalize 2 * π ^ 2 * denK 0 / c1 = s
    --> s : ℝ
    --> ⊢ 0 ≤ … - 2 * ∑ i, s * U1 ‖k‖ ((R k) (p i)) * ⟪χ, c i⟫ + s ^ 2 * (BF off) off / denK 0 * ‖χ‖ ^ 2
    have l : denK 0 ≤ denK ‖k‖ := by have := norm_nonneg k; unfold denK; /-> this : 0 ≤ ‖k‖  ⊢ (mu ^ 2 + 0 ^ 2) * (kap ^ 2 + 0 ^ 2) ^ (n + 1) ≤ (mu ^ 2 + ‖k‖ ^ 2) * (kap ^ 2 + ‖k‖ ^ 2) ^ (n + 1) -/ gcongr
    refine le_trans ?_ (add_le_add le_rfl (mul_le_mul_of_nonneg_right (div_le_div_of_nonneg_left (by positivity) d0 l) (sq_nonneg _)))
    --> ⊢ 0 ≤ … + s ^ 2 * (BF off) off / denK ‖k‖ * ‖χ‖ ^ 2
    have a := BF_psd F (fun i => fre ‖k‖ (R k (p i))) (s • off) c χ
    --> a : 0 ≤ ∑ i, ∑ j, (BF (fre ‖k‖ ((R k) (p j)))) (fre ‖k‖ ((R k) (p i))) * ⟪c j, c i⟫ - 2 * ∑ i, (BF (s • off)) (fre ‖k‖ ((R k) (p i))) * ⟪χ, c i⟫ + (BF (s • off)) (s • off) * ‖χ‖ ^ 2
    have b := BF_psd F (fun i => fim ‖k‖ (R k (p i))) 0 c χ
    --> b : 0 ≤ ∑ i, ∑ j, (BF (fim ‖k‖ ((R k) (p j)))) (fim ‖k‖ ((R k) (p i))) * ⟪c j, c i⟫ - 2 * ∑ i, (BF 0) (fim ‖k‖ ((R k) (p i))) * ⟪χ, c i⟫ + (BF 0) 0 * ‖χ‖ ^ 2
    simp only [map_smul, LinearMap.smul_apply, smul_eq_mul, map_zero, LinearMap.zero_apply, zero_mul, sum_const_zero] at a b
    --> a : 0 ≤ … - 2 * ∑ x, s * (BF off) (fre ‖k‖ ((R k) (p x))) * ⟪χ, c x⟫ + s * (s * (BF off) off) * ‖χ‖ ^ 2
    --> b : 0 ≤ ∑ i, ∑ j, (BF (fim ‖k‖ ((R k) (p j)))) (fim ‖k‖ ((R k) (p i))) * ⟪c j, c i⟫ - 2 * 0 + 0
    refine (div_nonneg (add_nonneg a b) (denK_pos F ‖k‖).le).trans_eq ?_
    --> ⊢ (∑ i, ∑ j, (BF (fre ‖k‖ ((R k) (p j)))) (fre ‖k‖ ((R k) (p i))) * ⟪c j, c i⟫ - 2 * ∑ x, s * (BF off) (fre ‖k‖ ((R k) (p x))) * ⟪χ, c x⟫ + s * (s * (BF off) off) * ‖χ‖ ^ 2 + (∑ i, ∑ j, (BF (fim ‖k‖ ((R k) (p j)))) (fim ‖k‖ ((R k) (p i))) * ⟪c j, c i⟫ - 2 * 0 + 0)) / denK ‖k‖ = …
    simp only [Z1_re F, U1, ← mul_div_assoc, div_mul_eq_mul_div, ← sum_div, add_mul, sum_add_distrib]; /-> ⊢ … = (∑ x, ∑ x_1, (BF (fre ‖k‖ ((R k) (p x_1)))) (fre ‖k‖ ((R k) (p x))) * ⟪c x_1, c x⟫ + ∑ x, ∑ x_1, (BF (fim ‖k‖ ((R k) (p x_1)))) (fim ‖k‖ ((R k) (p x))) * ⟪c x_1, c x⟫) / denK ‖k‖ - (2 * ∑ i, s * (BF off) (fre ‖k‖ ((R k) (p i))) * ⟪χ, c i⟫) / denK ‖k‖ + s ^ 2 * (BF off) off * ‖χ‖ ^ 2 / denK ‖k‖ -/ ring
  --> p : Space
  --> ⊢ ∃ t, HasInt (fun k => (Z1 ‖k‖ ((R k) p) ((R k) p)).re) t ∧ t - 2 * (2 * π ^ 2 * denK 0 / c1 * U1 ‖0‖ ((R 0) p)) ≤ 2 * π ^ 2 * c0 * lam * ‖p‖ ^ 2 + 2 * π ^ 2 * e1 / c1
  · refine ⟨2 * π ^ 2 * (tsum1 p).re / (c1 * (1 + ‖p‖ ^ 2) ^ (2 * m)),
      ((diag_int F p).re.mul (1 / (c1 * (1 + ‖p‖ ^ 2) ^ (2 * m)))).ae ((Measure.ae_ne volume 0).mono fun k hk => ?_) (by simp [← Complex.ofReal_pow]; ring), ?_⟩
    --> k : Space;  hk : k ≠ 0
    --> ⊢ 1 / (c1 * (1 + ‖p‖ ^ 2) ^ (2 * m)) * (↑c1 * Diag (-↑‖p‖ ^ 2 + ↑‖k‖ * I * (I * ↑(⟪p, k⟫ / ‖k‖)) + (↑‖k‖ * I) ^ 2 / 2) (I * ↑(⟪p, k⟫ / ‖k‖) + ↑‖k‖ * I / 2) (↑‖k‖ * I) / (↑(denK ‖k‖) * (1 + ↑‖p + k‖ ^ 2) ^ (2 * m))).re = (Z1 ‖k‖ ((R k) p) ((R k) p)).re
    · rw [← Complex.re_ofReal_mul]; congr 1
      --> ⊢ ↑(1 / (c1 * (1 + ‖p‖ ^ 2) ^ (2 * m))) * … = Z1 ‖k‖ ((R k) p) ((R k) p)
      rw [real_inner_comm, inner_frame (hR k), mul_div_cancel_left₀ _ (norm_ne_zero_iff.2 hk), ← (R k).norm_map p, ← (R k).norm_map (p + k), map_add, hR]
      --> ⊢ ↑(1 / (c1 * (1 + ‖(R k) p‖ ^ 2) ^ (2 * m))) * (↑c1 * Diag (-↑‖(R k) p‖ ^ 2 + ↑‖k‖ * I * (I * ↑(((R k) p).ofLp 2)) + (↑‖k‖ * I) ^ 2 / 2) (I * ↑(((R k) p).ofLp 2) + ↑‖k‖ * I / 2) (↑‖k‖ * I) / (↑(denK ‖k‖) * (1 + ↑‖(R k) p + axis ‖k‖‖ ^ 2) ^ (2 * m))) = Z1 ‖k‖ ((R k) p) ((R k) p)
      generalize R k p = q
      --> q : Space
      --> ⊢ ↑(1 / (c1 * (1 + ‖q‖ ^ 2) ^ (2 * m))) * (↑c1 * Diag (-↑‖q‖ ^ 2 + ↑‖k‖ * I * (I * ↑(q.ofLp 2)) + (↑‖k‖ * I) ^ 2 / 2) (I * ↑(q.ofLp 2) + ↑‖k‖ * I / 2) (↑‖k‖ * I) / (↑(denK ‖k‖) * (1 + ↑‖q + axis ‖k‖‖ ^ 2) ^ (2 * m))) = Z1 ‖k‖ q q
      generalize ‖k‖ = k
      --> hk : k✝ ≠ 0;  k : ℝ
      --> ⊢ … * (↑c1 * Diag (-↑‖q‖ ^ 2 + ↑k * I * (I * ↑(q.ofLp 2)) + (↑k * I) ^ 2 / 2) (I * ↑(q.ofLp 2) + ↑k * I / 2) (↑k * I) / (↑(denK k) * (1 + ↑‖q + axis k‖ ^ 2) ^ (2 * m))) = Z1 k q q
      have h := id_diagonal F (I * tv q) (I * conj (tv q)) (I * q 2 + k * I / 2) (k * I)
      --> h : ∑ f ∈ range nG, Mono f (-(I * (starRingEnd ℂ) (tv q))) (-(I * tv q)) (-(I * ↑(q.ofLp 2) + ↑k * I / 2)) (↑k * I) * ∑ g ∈ range nG, pol dZ (Zc f g) (↑k * I) * Mono g (I * tv q) (I * (starRingEnd ℂ) (tv q)) (I * ↑(q.ofLp 2) + ↑k * I / 2) (↑k * I) = Diag (I * tv q * (I * (starRingEnd ℂ) (tv q)) + (I * ↑(q.ofLp 2) + ↑k * I / 2) ^ 2 + (↑k * I) ^ 2 / 4) (I * ↑(q.ofLp 2) + ↑k * I / 2) (↑k * I)
      rw [show I * tv q * (I * conj (tv q)) + (I * q 2 + k * I / 2) ^ 2 + (k * I) ^ 2 / 4 = -‖q‖ ^ 2 + k * I * (I * q 2) + (k * I) ^ 2 / 2 by linear_combination formal_sq q] at h
      --> h : … = Diag (-↑‖q‖ ^ 2 + ↑k * I * (I * ↑(q.ofLp 2)) + (↑k * I) ^ 2 / 2) (I * ↑(q.ofLp 2) + ↑k * I / 2) (↑k * I)
      have c : ∀ g, conj (gv k q g) = Mono g (-(I * conj (tv q))) (-(I * tv q)) (-(I * q 2 + k * I / 2)) (k * I) / dn k q := fun g => by
        --> g : ℕ
        --> ⊢ (starRingEnd ℂ) (gv k q g) = Mono g (-(I * (starRingEnd ℂ) (tv q))) (-(I * tv q)) (-(I * ↑(q.ofLp 2) + ↑k * I / 2)) (↑k * I) / ↑(dn k q)
        simp only [gv, Mono, map_div₀, map_mul, map_add, map_pow, map_ofNat, Complex.conj_ofReal, Complex.conj_I, Complex.conj_conj, neg_mul, mul_neg, neg_div, ← neg_add, neg_sq]
      rw [← h]; simp only [Z1, Qf, c, mul_sum, sum_div]
      refine sum_congr rfl fun f _ => sum_congr rfl fun g _ => ?_
      --> f : ℕ;  x✝¹ : f ∈ range nG;  g : ℕ;  x✝ : g ∈ range nG
      --> ⊢ … * (↑c1 * (Mono f (-(I * (starRingEnd ℂ) (tv q))) (-(I * tv q)) (-(I * ↑(q.ofLp 2) + ↑k * I / 2)) (↑k * I) * (pol dZ (Zc f g) (↑k * I) * Mono g (I * tv q) (I * (starRingEnd ℂ) (tv q)) (I * ↑(q.ofLp 2) + ↑k * I / 2) (↑k * I))) / …) = Mono f (-(I * (starRingEnd ℂ) (tv q))) (-(I * tv q)) (-(I * ↑(q.ofLp 2) + ↑k * I / 2)) (↑k * I) / ↑(dn k q) * pol dZ (Zc f g) (↑k * I) * gv k q g / ↑(denK k)
      have := Complex.ofReal_ne_zero.2 c1p.ne'
      --> this : ↑c1 ≠ 0
      simp only [gv, dn]; push_cast
      --> ⊢ 1 / (↑c1 * (1 + ↑‖q‖ ^ 2) ^ (2 * m)) * … = … / ((1 + ↑‖q‖ ^ 2) * (1 + ↑‖q + axis k‖ ^ 2)) ^ m * pol dZ (Zc f g) (↑k * I) * (Mono g (I * tv q) (I * (starRingEnd ℂ) (tv q)) (I * ↑(q.ofLp 2) + ↑k * I / 2) (↑k * I) / ((1 + ↑‖q‖ ^ 2) * (1 + ↑‖q + axis k‖ ^ 2)) ^ m) / ↑(denK k)
      generalize (1 + ‖q‖ ^ 2 : ℂ) = A; generalize (1 + ‖q + axis k‖ ^ 2 : ℂ) = B; generalize Mono f _ _ _ _ = C; generalize Mono g _ _ _ _ = D; generalize pol _ _ _ = E
      --> A B C D E : ℂ
      --> ⊢ 1 / (↑c1 * A ^ (2 * m)) * (↑c1 * (C * (E * D)) / (↑(denK k) * B ^ (2 * m))) = C / (A * B) ^ m * E * (D / (A * B) ^ m) / ↑(denK k)
      field_simp; /-> ⊢ C * E * D / (A ^ (2 * m) * ↑(denK k) * B ^ (2 * m)) = C * E * D / (↑(denK k) * ((A * B) ^ m) ^ 2) -/ ring
    --> ⊢ 2 * π ^ 2 * (tsum1 p).re / (c1 * (1 + ‖p‖ ^ 2) ^ (2 * m)) - … ≤ …
    · rw [norm_zero, U1_zero F, (R 0).norm_map]
      --> ⊢ … - 2 * (2 * π ^ 2 * denK 0 / c1 * ((∑ g ∈ range nG, mf g * (-‖p‖ ^ 2) ^ ge g 3) / (1 + ‖p‖ ^ 2) ^ (2 * m) / denK 0)) ≤ …
      convert! mul_le_mul_of_nonneg_left (one_body F p) (by positivity : 0 ≤ 2 * π ^ 2 / (c1 * (1 + ‖p‖ ^ 2) ^ (2 * m))) using 1 <;> field_simp
  --> ε : ℝ;  h : ε > 0
  --> ⊢ ∀ᶠ (k : Space) in 𝓝 0, ∀ (p : Space), |… - 2 * π ^ 2 * denK 0 / c1 * U1 ‖0‖ ((R 0) p)| ≤ ε
  · have s : 0 < 2 * π ^ 2 * denK 0 / c1 := by positivity
    filter_upwards [tendsto_norm_zero.eventually (U1_cont F (div_pos h s))] with k hk p
    --> k : Space;  hk : ∀ (q : Space), |U1 ‖k‖ q - U1 0 q| ≤ ε / (2 * π ^ 2 * denK 0 / c1);  p : Space
    rw [← mul_sub, abs_mul, abs_of_pos s, ← le_div_iff₀' s, norm_zero]
    --> ⊢ |U1 ‖k‖ ((R k) p) - U1 0 ((R 0) p)| ≤ ε / (2 * π ^ 2 * denK 0 / c1)
    simpa only [U1_zero F, LinearIsometryEquiv.norm_map] using hk (R k p)

theorem claim (F : Facts) (hs : edge = side) : Claim claimed := by
  obtain ⟨-, m0, -, l0, c0p, c1p, -⟩ := (F.1)
  --> m0 : 0 < mu;  l0 : 0 < lam;  c0p : 0 < c0;  c1p : 0 < c1
  obtain ⟨S, hS⟩ := isometry_of mirror keeps_mirror
  --> S : Space ≃ₗᵢ[ℝ] Space;  hS : ∀ (x : Space), S x = mirror x
  obtain ⟨W, pk, hW⟩ := exists_W F
  --> W : Ker;  pk : PK W
  --> hW : ∀ (R : Space ≃ₗᵢ[ℝ] Space) (k : Space), R k = axis ‖k‖ → ∀ (q p : Space), W k q p = 2 * ((W0 ‖k‖ (R q) (R p)).re + (W0 ‖k‖ (mirror (R q)) (mirror (R p))).re)
  have Sa : ∀ k, S (axis k) = axis k := by simp [hS, mirror, axis]
  have SS : ∀ v, S (S v) = v := by simp [hS, mirror]
  let R := fun k => (LinearIsometryEquiv.neg ℝ).trans (house (-k))
  have Ra : ∀ k v, R k v = house (-k) (-v) := fun _ _ => rfl
  have mR : Measurable fun w : Space × Space => R w.1 w.2 := by simp only [Ra]; have := meas_house.comp (f := fun w : Space × Space => (-w.1, -w.2)) (by fun_prop); /-> this : Measurable ((fun w => (house w.1) w.2) ∘ fun w => (-w.1, -w.2))  ⊢ Measurable fun w => (house (-w.1)) (-w.2) -/ simpa only [Function.comp_def] using this
  have hR : ∀ k, R k k = axis ‖k‖ := fun k => by rw [Ra, house_self, norm_neg]
  clear_value R
  have g := ((frame_GK F house meas_house house_self).add (frame_GK F R mR hR)).add
    ((frame_GK F (fun k => (house k).trans S) (S.continuous.measurable.comp meas_house) (by simp [house_self, Sa])).add
      (frame_GK F (fun k => (R k).trans S) (S.continuous.measurable.comp mR) (by simp [hR, Sa])))
  rw [show 2 * π ^ 2 * c0 * lam + 2 * π ^ 2 * c0 * lam + (2 * π ^ 2 * c0 * lam + 2 * π ^ 2 * c0 * lam) = 2 * π ^ 2 * (4 * c0) * lam by ring] at g
  refine claim_of_kernels g pk l0 (by positivity) m0 (fun k q p => ?_) (F.2.2.2.2.2.2.2.2.2.2.2.2.2.2.2.2.2.2.2.2.2.2.2.2.1).1 ?_
  --> k q p : Space  ⊢ (long)
  · have t : ∀ T : Space ≃ₗᵢ[ℝ] Space, T k = axis ‖k‖ → (Z1 ‖k‖ (T q) (T p)).re + (Z1 ‖k‖ (S (T q)) (S (T p))).re + W k q p / 2 +
        ((Z1 ‖k‖ (-T (p + k)) (-T (q + k))).re + (Z1 ‖k‖ (-S (T (p + k))) (-S (T (q + k)))).re + W (-k) (p + k) (q + k) / 2) = 4 * (c0 / (mu ^ 2 + ‖k‖ ^ 2)) := fun T hT => by
      --> T : Space ≃ₗᵢ[ℝ] Space;  hT : T k = axis ‖k‖
      --> ⊢ (Z1 ‖k‖ (T q) (T p)).re + (Z1 ‖k‖ (S (T q)) (S (T p))).re + W k q p / 2 + ((Z1 ‖k‖ (-T (p + k)) (-T (q + k))).re + (Z1 ‖k‖ (-S (T (p + k))) (-S (T (q + k)))).re + W (-k) (p + k) (q + k) / 2) = 4 * (c0 / (mu ^ 2 + ‖k‖ ^ 2))
      have a := total F ‖k‖ (T q) (T p)
      --> a : (Z1 ‖k‖ (T q) (T p)).re + (W0 ‖k‖ (T q) (T p)).re + ((Z1 ‖k‖ (rev ‖k‖ (T p)) (rev ‖k‖ (T q))).re + (W0 ‖k‖ (rev ‖k‖ (T p)) (rev ‖k‖ (T q))).re) = 2 * (c0 / (mu ^ 2 + ‖k‖ ^ 2))
      have b := total F ‖k‖ (S (T q)) (S (T p))
      --> b : (Z1 ‖k‖ (S (T q)) (S (T p))).re + (W0 ‖k‖ (S (T q)) (S (T p))).re + ((Z1 ‖k‖ (rev ‖k‖ (S (T p))) (rev ‖k‖ (S (T q)))).re + (W0 ‖k‖ (rev ‖k‖ (S (T p))) (rev ‖k‖ (S (T q)))).re) = 2 * (c0 / (mu ^ 2 + ‖k‖ ^ 2))
      rw [hW T k hT, hW ((LinearIsometryEquiv.neg ℝ).trans T) (-k) (by simpa)]
      --> ⊢ … + 2 * ((W0 ‖k‖ (T q) (T p)).re + (W0 ‖k‖ (mirror (T q)) (mirror (T p))).re) / 2 + (… + 2 * ((W0 ‖-k‖ (((LinearIsometryEquiv.neg ℝ).trans T) (p + k)) (((LinearIsometryEquiv.neg ℝ).trans T) (q + k))).re + (W0 ‖-k‖ (mirror (((LinearIsometryEquiv.neg ℝ).trans T) (p + k))) (mirror (((LinearIsometryEquiv.neg ℝ).trans T) (q + k)))).re) / 2) = 4 * (c0 / (mu ^ 2 + ‖k‖ ^ 2))
      simp only [rev, ← hS, LinearIsometryEquiv.trans_apply, LinearIsometryEquiv.coe_neg, map_neg, map_add, hT, Sa, SS, norm_neg, neg_add] at a b ⊢
      --> a : … + ((Z1 ‖k‖ (-S (T p) + -axis ‖k‖) (-S (T q) + -axis ‖k‖)).re + (W0 ‖k‖ (-S (T p) + -axis ‖k‖) (-S (T q) + -axis ‖k‖)).re) = 2 * (c0 / (mu ^ 2 + ‖k‖ ^ 2))
      --> b : … + ((Z1 ‖k‖ (-T p + -axis ‖k‖) (-T q + -axis ‖k‖)).re + (W0 ‖k‖ (-T p + -axis ‖k‖) (-T q + -axis ‖k‖)).re) = 2 * (c0 / (mu ^ 2 + ‖k‖ ^ 2))
      --> ⊢ … + 2 * ((W0 ‖k‖ (T q) (T p)).re + (W0 ‖k‖ (S (T q)) (S (T p))).re) / 2 + ((Z1 ‖k‖ (-T p + -axis ‖k‖) (-T q + -axis ‖k‖)).re + (Z1 ‖k‖ (-S (T p) + -axis ‖k‖) (-S (T q) + -axis ‖k‖)).re + 2 * ((W0 ‖k‖ (-T p + -axis ‖k‖) (-T q + -axis ‖k‖)).re + (W0 ‖k‖ (-S (T p) + -axis ‖k‖) (-S (T q) + -axis ‖k‖)).re) / 2) = 4 * (c0 / (mu ^ 2 + ‖k‖ ^ 2))
      linarith
    have a := t _ (house_self k)
    --> a : (Z1 ‖k‖ ((house k) q) ((house k) p)).re + (Z1 ‖k‖ (S ((house k) q)) (S ((house k) p))).re + W k q p / 2 + ((Z1 ‖k‖ (-(house k) (p + k)) (-(house k) (q + k))).re + (Z1 ‖k‖ (-S ((house k) (p + k))) (-S ((house k) (q + k)))).re + W (-k) (p + k) (q + k) / 2) = 4 * (c0 / (mu ^ 2 + ‖k‖ ^ 2))
    --> ⊢ (long)
    have b := t _ (hR k)
    --> b : (Z1 ‖k‖ ((R k) q) ((R k) p)).re + (Z1 ‖k‖ (S ((R k) q)) (S ((R k) p))).re + W k q p / 2 + ((Z1 ‖k‖ (-(R k) (p + k)) (-(R k) (q + k))).re + (Z1 ‖k‖ (-S ((R k) (p + k))) (-S ((R k) (q + k)))).re + W (-k) (p + k) (q + k) / 2) = 4 * (c0 / (mu ^ 2 + ‖k‖ ^ 2))
    --> ⊢ (long)
    simp only [LinearIsometryEquiv.trans_apply, Ra, neg_neg, map_neg, norm_neg] at a b ⊢
    --> b : (Z1 ‖k‖ (-(house (-k)) q) (-(house (-k)) p)).re + (Z1 ‖k‖ (-S ((house (-k)) q)) (-S ((house (-k)) p))).re + W k q p / 2 + ((Z1 ‖k‖ ((house (-k)) (p + k)) ((house (-k)) (q + k))).re + (Z1 ‖k‖ (S ((house (-k)) (p + k))) (S ((house (-k)) (q + k)))).re + W (-k) (p + k) (q + k) / 2) = 4 * (c0 / (mu ^ 2 + ‖k‖ ^ 2))
    --> ⊢ (long)
    linear_combination a + b
  · refine lt_of_eq_of_lt ?_ (sub_neg.2 (F.2.2.2.2.2.2.2.2.2.2.2.2.2.2.2.2.2.2.2.2.2.2.2.2.1).2)
    have o : ∑ i ∈ range nB, ∑ v ∈ range (sz i), og i v * off i v = BF off off := by
      simp only [BF_apply, og, sum_mul]; /-> ⊢ ∑ x ∈ range nB, ∑ v ∈ range (sz x), ∑ i ∈ range (sz x), off x i * gram x i v * off x v = ∑ i ∈ range nB, ∑ u ∈ range (sz i), ∑ v ∈ range (sz i), off i u * gram i u v * off i v -/ exact sum_congr rfl fun _ _ => sum_comm
    have d0 := denK_pos F 0
    --> d0 : 0 < denK 0  ⊢ (long)
    have s0 := side_pos
    --> s0 : 0 < side  ⊢ (long)
    rw [o, hs, show mu ^ 2 * (kap ^ 2) ^ (n + 1) = denK 0 by simp [denK]]
    field_simp; ring
end CB
end

theorem main : Facts → Claim (-0.22974124) := fun F => by
  --> ⊢ Claim (-0.22974124)
  have h := CB.claim F (by norm_num [Numerics.edge, side])
  --> h : Claim Numerics.claimed
  rwa [show Numerics.claimed = -0.22974124 by norm_num [Numerics.claimed]] at h
```
